# The free energy of the x²y² oscillator: bounds proved in Lean

## Problem

I want a rigorous lower bound on the free energy F = −T ln Tr exp(−H/T) of two coupled quantum oscillators with H = −∂²/∂x² − ∂²/∂y² + x²y², at the temperature T = 1. This is the simplest model of the flat directions of Yang–Mills theory. The potential vanishes along both axes, so the classical partition function is infinite, but the quantum one is finite. The trace is defined as the supremum of Σₖ exp(−⟨ψₖ, Hψₖ⟩/T) over all finite orthonormal sets of states. The known value, from my own diagonalisation in a large basis, is 0.4039597926.

## Result

The exact value is between 0.4039597925703863369055875071290651781865072003906392158006730827395853940843125875987 and 0.4039597925703863369055875071290651781865072003906392158006730827395853940843125968739. The bounds differ by 2.3e-80 of the upper one. The known value quoted above is only approximate.

## The claim in Lean 4

```lean
import Mathlib

open MeasureTheory

/-- The temperature. -/
noncomputable def temperature : ℝ := 1

/-- The strength of a harmonic term, which closes the valleys along the axes if it is positive. -/
noncomputable def spring : ℝ := 0

noncomputable def kinetic {N : ℕ} (ψ : (Fin N → ℝ) → ℝ) : ℝ :=
  ∫ x, ∑ i, fderiv ℝ ψ x (Pi.single i 1) ^ 2

noncomputable def potential (x : Fin 2 → ℝ) : ℝ :=
  x 0 ^ 2 * x 1 ^ 2 + spring * (x 0 ^ 2 + x 1 ^ 2)

noncomputable def energy (ψ : (Fin 2 → ℝ) → ℝ) : ℝ :=
  kinetic ψ + ∫ x, potential x * ψ x ^ 2

/-- The `ψ k` are orthonormal states. -/
def AreStates {m : ℕ} (ψ : Fin m → (Fin 2 → ℝ) → ℝ) : Prop :=
  (∀ k, ContDiff ℝ (⊤ : ℕ∞) (ψ k) ∧ HasCompactSupport (ψ k)) ∧
    ∀ k l, ∫ x, ψ k x * ψ l x = if k = l then 1 else 0

/-- The free energy is at least `bound`. By Peierls' principle, the partition function is the supremum
of the sums on the left. -/
def Claim (bound : ℝ) : Prop :=
  ∀ m : ℕ, ∀ ψ : Fin m → (Fin 2 → ℝ) → ℝ, AreStates ψ →
    ∑ k, Real.exp (-energy (ψ k) / temperature) ≤ Real.exp (-bound / temperature)
```

## Numerical facts

These assertions were checked in ball arithmetic. The proof assumes them, as the proposition `Facts` about exact real numbers, with their definitions in the namespace `Numerics`. A body of `...` stands for an array in the certificate.

```python
bits = 704
temp = 1 / 1
spr = 0 / 1

# ======== Unpacking the data. The proof uses nothing about this part. ========
# The data are arrays of long integers, times powers of two. Bit lengths are predicted from their neighbours.
def arrays() -> Nat: ...
def dims(q: Nat, i: Nat) -> Nat: ...
def first(q: Nat) -> Nat: ...
def firstrec(q: Nat) -> Nat: ...
def firstidx(q: Nat) -> Nat: ...
def symlow(n: Nat) -> Nat: ...
def symhigh(n: Nat) -> Nat: ...
def weights(q: Nat, t: Nat) -> Nat: ...
def neighbour(t: Nat, i: Nat) -> Nat: ...
def raw(n: Nat) -> Nat: ...
def reclow(n: Nat) -> Nat: ...
def rechigh(n: Nat) -> Nat: ...
def idxstep(n: Nat) -> Nat: ...
total = first(arrays())

def advance(q: Nat, n: Nat) -> Nat:
    return q + 1 if n == first(q + 1) else q

@table(total)
def owner(n: Nat) -> Nat:
    return 0 if n == 0 else advance(owner(n - 1), n)

def back(t: Nat, m: Nat, r: Nat, j: Nat, i: Nat, d1: Nat, d2: Nat) -> Nat:
    o = ((r + 2 - neighbour(t, 0)) * d1 + min(j + 2 - neighbour(t, 1), d1 - 1)) * d2 + min(i + 2 - neighbour(t, 2), d2 - 1)
    return (m - o if o < m else d1 * d2 if 0 < r else d2 if 0 < j else 1) - 1

def blend(w: Nat, l: Nat) -> Nat:
    return w * l + 128 * (1024 - l)

@table(total)
def width(n: Nat) -> Nat:
    q = owner(n)
    m = n - first(q)
    d1 = dims(q, 1)
    d2 = dims(q, 2)
    r = m // (d1 * d2)
    j = m // d2 % d1
    i = m % d2
    return ((0 if n == 0 else 0 if m == 0 else (sum(blend(weights(q, 5 * s + t), width(n - 1 - back(5 * s + t, m, r, j, i, d1, d2))) for s in range(4) for t in range(5)) - 2621376) // 128) + symlow(n) + 256 * symhigh(n) + 896) % 1024

@table(total)
def position(n: Nat) -> Nat:
    return 0 if n == 0 else position(n - 1) + width(n - 1)

def field(o: Nat, l: Nat) -> Nat:
    return (raw(o // 32) + 4294967296 * raw(o // 32 + 1)) // 2 ** (o % 32) % 2 ** l

@table(2100)
def twoto(k: Nat) -> Real:
    return real(2) ** k / real(2) ** 1000

@table(total)
def value(n: Nat) -> Real:
    q = owner(n)
    m = n - first(q)
    d = dims(q, 1) * dims(q, 2)
    e = 1128 - reclow(firstrec(q) + m // d) - 256 * rechigh(firstrec(q) + m // d) - idxstep(firstidx(q) + m % d)
    l = width(n)
    o = position(n)
    return 0 if l == 0 else (real(1) - 2 * field(o, 1)) * (twoto(e + l - 1) + sum(field(o + 1 + 30 * c, min(30, l - 1 - 30 * c)) * twoto(e + 30 * c) for c in range((l + 28) // 30)))

def place(q: Nat, r: Nat, j: Nat, i: Nat) -> Nat:
    return first(q) + (r * dims(q, 1) + j) * dims(q, 2) + i

# These two let the sums below skip trailing zeros.
@table(total)
def lastrec(n: Nat) -> Nat:
    q = owner(n)
    d = dims(q, 1) * dims(q, 2)
    r = (n - first(q)) // d
    return 1 if n == 0 else r + 1 if 0 < width(n) else 0 if r == 0 else lastrec(n - 1 - (d - 1))

@table(total)
def lastcol(n: Nat) -> Nat:
    i = (n - first(owner(n))) % dims(owner(n), 2)
    return 1 if n == 0 else i + 1 if 0 < width(n) else 0 if i == 0 else lastcol(n - 1)

def used(q: Nat, j: Nat, i: Nat) -> Nat:
    return lastrec(place(q, dims(q, 0) - 1, j, i))

def length(q: Nat, r: Nat, j: Nat) -> Nat:
    return lastcol(place(q, r, j, dims(q, 2) - 1))

# snap(x, e, k) rounds |x| < 2^(e - 1000) to an exact number of 40 k bits, which stops the growth of error bounds.
def search(x: Real, n: Nat, b: Nat, k: Nat) -> Nat:
    return n if k == 0 else search(x, n + b if n + b < x else n, b // 2, k - 1)

def snap(x: Real, e: Nat, k: Nat) -> Real:
    v = (real(search(x * twoto(2040 - e) + 1099511627776.4321, 0, 1099511627776, 41)) - 1099511627776) * twoto(e - 40)
    return v if k <= 1 else v + snap(x - v, e - 40, k - 1)

# ======== Counting the eigenvalues below a level, in the classes 0: even-even, 1: even-odd, 2: odd-odd. ========
def order() -> Nat: ...
def level() -> Real: ...
def margin() -> Real: ...
def gridsize() -> Nat: ...
def grid(i: Nat) -> Real: ...
def cellcount() -> Nat: ...
def cellat(f: Nat, i: Nat) -> Nat: ...
def nodecount() -> Nat: ...
def inputs(t: Nat) -> Nat: ...
def input(t: Nat, k: Nat) -> Nat: ...
def maxinputs() -> Nat: ...
def maxdim() -> Nat: ...
def faces(t: Nat) -> Nat: ...
def face(t: Nat, k: Nat, i: Nat) -> Nat: ...
def pattern(k: Nat, a: Nat) -> Nat: ...
def patternof(c: Nat, t: Nat) -> Nat: ...
def dim(c: Nat, t: Nat) -> Nat: ...
def rank(c: Nat, t: Nat) -> Nat: ...
def frontarray(c: Nat, t: Nat) -> Nat: ...
def negarray(c: Nat, t: Nat) -> Nat: ...
pp = order()
lev = level()
ng = gridsize()
nc = cellcount()
nn = nodecount()

assert 2 <= pp and 1 <= lev and grid(0) == 0 and 3 * lev <= 2 * grid(ng)
assert all(grid(i) < grid(i + 1) and lev * (grid(i + 1) - grid(i)) ** 2 <= (2 * real(pp) + 1) ** 2 for i in range(ng))

def covers(i: Nat, j: Nat) -> Nat:
    return sum(1 if cellat(f, 0) == i and cellat(f, 1) == j else 0 for f in range(nc))

assert all(cellat(f, 0) < ng and cellat(f, 1) < ng for f in range(nc))
assert all(covers(i, j) == 1 or covers(i, j) == 0 and lev <= grid(i) ** 2 * grid(j) ** 2 + spr * (grid(i) ** 2 + grid(j) ** 2) for i in range(ng) for j in range(ng))
assert all(input(t, k) < nc + nn for t in range(nn) for k in range(inputs(t)))
assert all(sum(1 if input(t, k) == f else 0 for t in range(nn) for k in range(inputs(t))) == 1 for f in range(nc + nn))

# On an interval, the unknowns are pp Legendre moments and the two end values.
def delta(u: Nat, v: Nat) -> Real:
    return real(1) if u == v else real(0)

def slope(k: Nat, u: Nat) -> Real:
    return delta(u, pp + 1) - delta(u, pp) if k == 0 else delta(u, pp + 1) + delta(u, pp) - 2 * delta(u, 0) if k == 1 else slope(k - 2, u) - 2 * (2 * real(k) - 1) * delta(u, k - 1)

def timesx(a: Real, b: Real, k: Nat, u: Nat) -> Real:
    return (a + b) / 2 * delta(u, k) + (b - a) / 2 / (2 * real(k) + 1) * ((real(k) + 1) * delta(u, k + 1) + k * delta(u, k - 1))

@table(ng, pp + 2, pp + 2)
def lineM(i: Nat, u: Nat, v: Nat) -> Real:
    return sum((grid(i + 1) - grid(i)) * (2 * real(k) + 1) * delta(u, k) * delta(v, k) for k in range(pp))

@table(ng, pp + 2, pp + 2)
def lineX(i: Nat, u: Nat, v: Nat) -> Real:
    return sum((grid(i + 1) - grid(i)) * (2 * real(k) + 1) * timesx(grid(i), grid(i + 1), k, u) * timesx(grid(i), grid(i + 1), k, v) for k in range(pp - 1))

def stiffness(h: Real, k: Nat) -> Real:
    return (2 * real(k) + 1) / h - (real(0) if k + 1 < pp else lev * h / (4 * real(k) + 6))

@table(ng, pp + 2, pp + 2)
def lineK(i: Nat, u: Nat, v: Nat) -> Real:
    return sum(stiffness(grid(i + 1) - grid(i), k) * slope(k, u) * slope(k, v) for k in range(pp + 1)) + spr * lineX(i, u, v) - lev / 2 * lineM(i, u, v)

def cellform(i: Nat, j: Nat, u: Nat, w: Nat, v: Nat, z: Nat) -> Real:
    return lineK(i, u, v) * lineM(j, w, z) + lineM(i, u, v) * lineK(j, w, z) + lineX(i, u, v) * lineX(j, w, z)

# Form f < nc belongs to a cell. Form nc + t is what node t passes on. Unknown u of a form has two global labels.
def glob(i: Nat, u: Nat) -> Nat:
    return i * (pp + 1) + u if u <= pp else (i + 1) * (pp + 1) + pp

def frontlabel(t: Nat, u: Nat, d: Nat) -> Nat:
    return face(t, u // pp, d) * (pp + 1) + (pp if face(t, u // pp, 2) == d else u % pp)

@table(nn, maxdim())
def frontscale(t: Nat, u: Nat) -> Real:
    i = face(t, u // pp, 1 - face(t, u // pp, 2)) if u < faces(t) * pp else 0
    return sqrt((grid(i + 1) - grid(i)) * (2 * (u % pp) + 1))

def front(c: Nat, t: Nat, u: Nat, v: Nat) -> Real:
    return (value(place(frontarray(c, t), max(u, v), 0, min(u, v))) - (margin() if u == v else 0)) * frontscale(t, u) * frontscale(t, v)

def fsize(f: Nat) -> Nat:
    return (pp + 2) * (pp + 2) if f < nc else faces(f - nc) * pp

def label(f: Nat, u: Nat, d: Nat) -> Nat:
    return glob(cellat(f, d), u // (pp + 2) if d == 0 else u % (pp + 2)) if f < nc else frontlabel(f - nc, u, d)

def form(c: Nat, f: Nat, u: Nat, v: Nat) -> Real:
    return cellform(cellat(f, 0), cellat(f, 1), u // (pp + 2), u % (pp + 2), v // (pp + 2), v % (pp + 2)) if f < nc else front(c, f - nc, u, v)

def slot(t: Nat, k: Nat) -> Nat:
    return nc + t if k == 0 else input(t, k - 1)

@table(3, nn, maxdim(), 2)
def nodelabel(c: Nat, t: Nat, a: Nat, d: Nat) -> Nat:
    return label(slot(t, pattern(patternof(c, t), a) // 1024), pattern(patternof(c, t), a) % 1024, d) if a < dim(c, t) else 0

@table(3, nn, maxinputs() + 1, maxdim())
def within(c: Nat, t: Nat, k: Nat, a: Nat) -> Nat:
    f = slot(t, k)
    x = nodelabel(c, t, a, 0)
    return fsize(f) - sum(fsize(f) - u if label(f, u, 0) == x and label(f, u, 1) == nodelabel(c, t, a, 1) else 0 for u in range(fsize(f))) if k <= inputs(t) and a < dim(c, t) else 0

def vanishes(c: Nat, x: Nat, y: Nat) -> Nat:
    return 1 if x % (pp + 1) == pp and y % (pp + 1) == pp or c == 2 and x == pp or c != 0 and y == pp else 0

assert all(fsize(slot(t, k)) <= within(c, t, k, a) or nodelabel(c, t, a, d) == label(slot(t, k), within(c, t, k, a), d) for c in range(3) for t in range(nn) for k in range(inputs(t) + 1) for a in range(dim(c, t)) for d in range(2))
assert all(vanishes(c, label(slot(t, k), u, 0), label(slot(t, k), u, 1)) == 1 or sum(1 if within(c, t, k, a) == u else 0 for a in range(dim(c, t))) == 1 for c in range(3) for t in range(nn) for k in range(inputs(t) + 1) for u in range(fsize(slot(t, k))))

def piece(c: Nat, f: Nat, u: Nat, v: Nat) -> Real:
    return form(c, f, u, v) if u < fsize(f) and v < fsize(f) else real(0)

def nodeform(c: Nat, t: Nat, a: Nat, b: Nat) -> Real:
    return sum(piece(c, slot(t, k + 1), within(c, t, k + 1, a), within(c, t, k + 1, b)) for k in range(inputs(t))) - piece(c, slot(t, 0), within(c, t, 0, a), within(c, t, 0, b))

def count(c: Nat) -> Nat:
    return sum(rank(c, t) for t in range(nn))

@table(3, nn + 1)
def before(c: Nat, t: Nat) -> Nat:
    return sum(rank(c, s) for s in range(t))

@table(3, count(0))
def nodeof(c: Nat, r: Nat) -> Nat:
    return sum(1 if before(c, t + 1) <= r else 0 for t in range(nn - 1))

@table(3, count(0), maxdim())
def functional(c: Nat, r: Nat, a: Nat) -> Real:
    t = nodeof(c, r)
    o = place(negarray(c, t), r - before(c, t), 0, 0)
    return sum(0 if width(o + b) == 0 else nodeform(c, t, a, b) * value(o + b) for b in range(dim(c, t))) * 1099511627776 if r < before(c, nn) and a < dim(c, t) else 0

assert all(psd(dim(c, t), lambda a, b: nodeform(c, t, a, b) + sum(functional(c, before(c, t) + r, a) * functional(c, before(c, t) + r, b) for r in range(rank(c, t)))) for c in range(3) for t in range(nn))

# ======== Trial states: C^1 piecewise polynomials, one for each eigenvalue below the level. ========
# Cell (0, 0) is the central square. Cell (a, 0) is element a of a valley, and p is the parity across the valley.
# In each direction, a cell's unknowns 0, 1 and 2, 3 are the value and slope at its right and left ends,
# and unknown k + 2 is the k-th Legendre moment of the second derivative.
def knots() -> Nat: ...
def knot(a: Nat) -> Real: ...
def maxdegree() -> Nat: ...
def members(c: Nat, s: Nat) -> Nat: ...
def record(c: Nat, h: Nat, k: Nat) -> Nat: ...
def spread(c: Nat, d: Nat, k: Nat) -> Nat: ...
def centredegree(c: Nat, k: Nat) -> Nat: ...
def own(p: Nat, a: Nat) -> Nat: ...
def channels(p: Nat, a: Nat) -> Nat: ...
def ydegree(p: Nat, a: Nat) -> Nat: ...
def modesize(p: Nat, a: Nat, i: Nat, m: Nat) -> Nat: ...
def element(p: Nat, a: Nat, i: Nat) -> Nat: ...
def pivot(p: Nat, a: Nat, i: Nat, t: Nat) -> Nat: ...
def halfstate(p: Nat, i: Nat, k: Nat) -> Nat: ...
def maxown() -> Nat: ...
def maxchannels() -> Nat: ...
def chunkof(c: Nat, i: Nat, k: Nat) -> Nat: ...
def zoneof(c: Nat, k: Nat) -> Nat: ...
def zone(z: Nat, i: Nat) -> Nat: ...
def zones() -> Nat: ...
def maxlattice() -> Nat: ...
def frequency(z: Nat) -> Real: ...
na = knots()

assert 2 <= na and knot(0) == 0 and all(knot(a) < knot(a + 1) for a in range(na))

assert members(1, 1) == 0 and all(members(c, 0) + members(c, 1) == count(c) for c in range(3))

# In classes 0 and 2, the states that are even under x <-> y (s = 0) come before the odd ones (s = 1).
def number(c: Nat, s: Nat, k: Nat) -> Nat:
    return s * members(c, 0) + k

def guess(c: Nat, k: Nat) -> Real:
    return value(first(c) + k)

# Eigenvalue k of sector (c, s) is between below(c, s, k) and above(c, s, k + 1).
def below(c: Nat, s: Nat, k: Nat) -> Real:
    return guess(c, number(c, s, k)) - exp(-real(spread(c, 0, number(c, s, k))) / 16) if k < members(c, s) else lev

def above(c: Nat, s: Nat, k: Nat) -> Real:
    return guess(c, number(c, s, 0)) - 3 if k == 0 else guess(c, number(c, s, k - 1)) + exp(-real(spread(c, 1, number(c, s, k - 1))) / 16)

def rad(a: Nat) -> Real:
    return (knot(a + 1) - knot(a)) / 2

@table(na, maxdegree() + 12)
def step(a: Nat, k: Nat) -> Real:
    return rad(a) / (2 * real(k) + 1)

@table(na, maxdegree() + 12)
def mass(a: Nat, k: Nat) -> Real:
    return (knot(a + 1) - knot(a)) * (2 * real(k) + 1)

# The five diagonals of x^2 + spring, acting on Legendre moments.
@table(na, maxdegree() + 10, 5)
def band(a: Nat, k: Nat, d: Nat) -> Real:
    m = (knot(a) + knot(a + 1)) / 2
    dn = k * step(a, k)
    up = (real(k) + 1) * step(a, k)
    return dn * (k - 1) * step(a, k - 1) if d == 0 else 2 * m * dn if d == 1 else m * m + spr + up * (real(k) + 1) * step(a, k + 1) + dn * k * step(a, k - 1) if d == 2 else 2 * m * up if d == 3 else up * (real(k) + 2) * step(a, k + 1)

# -------- Finding the states' coefficients. The proof uses nothing about this part. --------
# A state's coordinates in the Neumann eigenbasis of an element follow from its slopes at the two ends.
def drive(qd: Nat, qb: Nat, k: Nat, m: Nat) -> Real:
    o = place(qd, k, 0, 0)
    b = place(qb, m, 0, 0)
    return 0 if qb == 0 else sum(value(o + i) * value(b + i) for i in range(length(qd, k, 0)))

def feature(p: Nat, a: Nat, k: Nat, m: Nat, en: Real) -> Real:
    force = drive(element(p, a, 0), element(p, a, 1), k, m) + drive(element(p, a + 1, 0), element(p, a, 2), k, m)
    return (force / (value(first(element(p, a, 3)) + m) - en - spr * spr) + value(place(element(p, a, 4), k, 0, m))) * value(first(element(p, a, 5)) + m)

def signedfeature(p: Nat, a: Nat, k: Nat, m: Nat) -> Real:
    return (real(1) - 2 * (k % 2)) * twoto(1000 + halfstate(p, 1, k // 2)) * feature(p, a, k // 2, m, value(halfstate(p, 0, k // 2)))

@table(na, 2, maxown(), maxown())
def skeleton(a: Nat, p: Nat, i: Nat, m: Nat) -> Real:
    return sum(signedfeature(p, a, pivot(p, a, i, t), m) for t in range(8)) if i < own(p, a) and m < own(p, a) else 0

# Gram-Schmidt on those vectors, one block at a time, gives the basis in which the element's modes are stored.
def block(a: Nat, p: Nat) -> Nat:
    return own(p, a) // 12 + 1

maxblock = maxown() // 12 + 1

def graded0(a: Nat, p: Nat, i: Nat, m: Nat) -> Real:
    return 0

def rows1(a: Nat, p: Nat) -> Nat:
    return min(block(a, p), own(p, a) - 0 * block(a, p))

@table(na, 2, maxblock, maxown())
def overlap1(a: Nat, p: Nat, i: Nat, l: Nat) -> Real:
    o = 0 * block(a, p)
    return sum(skeleton(a, p, o + i, m) * graded0(a, p, l, m) for m in range(own(p, a))) if i < rows1(a, p) and l < o else 0

@table(na, 2, maxblock, maxown())
def rest1(a: Nat, p: Nat, i: Nat, m: Nat) -> Real:
    o = 0 * block(a, p)
    return skeleton(a, p, o + i, m) - sum(overlap1(a, p, i, l) * graded0(a, p, l, m) for l in range(o)) if i < rows1(a, p) and m < own(p, a) else 0

@table(na, 2, maxblock, 2 * maxblock)
def small1(a: Nat, p: Nat, i: Nat, j: Nat) -> Real:
    return sum(rest1(a, p, i, m) * rest1(a, p, j, m) for m in range(own(p, a))) if j < rows1(a, p) else delta(j, maxblock + i)

@table(na, 2, maxblock, maxblock, 2 * maxblock)
def reduced1(a: Nat, p: Nat, k: Nat, i: Nat, j: Nat) -> Real:
    return small1(a, p, i, j) if k == 0 else reduced1(a, p, k - 1, i, j) - reduced1(a, p, k - 1, i, k - 1) * reduced1(a, p, k - 1, k - 1, j) / reduced1(a, p, k - 1, k - 1, k - 1) if k <= i and k <= j and i < rows1(a, p) else 0

@table(na, 2, maxblock, maxown())
def fresh1(a: Nat, p: Nat, i: Nat, m: Nat) -> Real:
    return snap(sum(reduced1(a, p, i, i, maxblock + j) * rest1(a, p, j, m) for j in range(i + 1)) / sqrt(reduced1(a, p, i, i, i)), 1001, 9) if i < rows1(a, p) and m < own(p, a) else 0

def graded1(a: Nat, p: Nat, i: Nat, m: Nat) -> Real:
    o = 0 * block(a, p)
    return graded0(a, p, i, m) if i < o else fresh1(a, p, i - o, m)

# Left out here: 319 repetitive lines, which define rows2, overlap2, rest2, small2, reduced2, fresh2, graded2, rows3, overlap3, rest3, small3, reduced3 and more.

@table(na, 2, maxown(), maxown())
def graded(a: Nat, p: Nat, i: Nat, m: Nat) -> Real:
    return snap(graded12(a, p, own(p, a) - 1 - i, m), 1001, 9 // 2 + 1) if i < own(p, a) and m < own(p, a) else 0

# In the central square, the eigenvalue equation gives a state's oscillator coefficients c(m, n) from c(m, 0).
# A state of class 1 has two halves, m >= n and m <= n. The others are symmetric or antisymmetric, and need only one.
def halves(c: Nat) -> Nat:
    return 2 if c == 1 else 1

def parity(c: Nat, h: Nat) -> Nat:
    return (0 if c == 0 else 1) if h == 0 else (1 if c == 2 else 0)

def sign(s: Nat) -> Real:
    return real(1) if s == 0 else -real(1)

@table(zones(), 2, maxlattice(), 3)
def ladder(z: Nat, p: Nat, m: Nat, u: Nat) -> Real:
    k = 2 * m + p
    w = frequency(z)
    return (2 * k + 1) / (2 * w) + spr - w * w if u == 1 else sqrt((k + u) * (k + u - 1)) / (2 * w)

def sites(s: Nat) -> Nat:
    m = zone(zoneof(s % 3, s // 3), 0) if s // 3 < before(s % 3, nn) else 0
    return m * (m + 1) // 2 * halves(s % 3)

@table(3 * count(0) + 4)
def firstsite(s: Nat) -> Nat:
    return 0 if s == 0 else firstsite(s - 1) + sites(s - 1)

def nextstate(s: Nat, n: Nat) -> Nat:
    return s + sum(1 if firstsite(s + i + 1) <= n else 0 for i in range(3))

@table(firstsite(3 * count(0)))
def stateof(n: Nat) -> Nat:
    return 0 if n == 0 else nextstate(stateof(n - 1), n)

@table(maxlattice() * maxlattice())
def triangle(n: Nat) -> Nat:
    return sum(1 if (m + 1) * (m + 2) // 2 <= n else 0 for m in range(maxlattice()))

def site(nh: Nat, h: Nat, m: Nat, n: Nat) -> Nat:
    return (m * (m + 1) // 2 + n) * nh + h if n <= m else (n * (n + 1) // 2 + m) * nh + nh - 1 - h

@table(zones(), 2, 2, 2, maxlattice(), maxlattice(), 9)
def stencil(z: Nat, px: Nat, py: Nat, anti: Nat, m: Nat, n: Nat, t: Nat) -> Real:
    w = frequency(z)
    v = -1 if t == 8 else ladder(z, px, m, t // 3) * ladder(z, py, n, t % 3) + (w * (4 * (m + n) + 2 * (px + py) + 2) - (spr - w * w) ** 2 if t == 4 else 0)
    return (v if anti == 1 and m + t // 3 < n + t % 3 else -v) / (ladder(z, px, m, 2) * ladder(z, py, n, 2))

@table(firstsite(3 * count(0)))
def lattice(x: Nat) -> Real:
    c = stateof(x) % 3
    k = stateof(x) // 3
    o = x - firstsite(stateof(x))
    nh = halves(c)
    h = o % nh
    m = triangle(o // nh)
    n = o // nh - m * (m + 1) // 2
    z = zoneof(c, k)
    px = parity(c, 1 - h)
    py = parity(c, h)
    anti = 0 if k < members(c, 0) else 1
    given = place(chunkof(c, 0, k), chunkof(c, 1, k), h, m)
    return value(given) if x == 0 else value(given) if n == 0 else stencil(z, px, py, 0, m - 1, n - 1, 8) * guess(c, k) * lattice(x - 1 - (o - site(nh, h, m - 1, n - 1) - 1)) + sum(stencil(z, px, py, anti, m - 1, n - 1, 4 * s + t) * lattice(x - 1 - (o - site(nh, h, m + (4 * s + t) // 3 - 2, n + (4 * s + t) % 3 - 2) - 1)) for s in range(2) for t in range(4))

# -------- The valleys' modes, and the Gram matrices of the modes f and of (H + spring^2) f. --------
# Mode m of an element is the sum over r < terms(m) of xlocal(m, r) times ylocal(ystart(m) + r). The element's own modes
# vanish at its right end. The others are the cubics that give the next element's value and slope there.
def nb(p: Nat, a: Nat) -> Nat:
    return channels(p, a) if a < na else 0

def modes(p: Nat, a: Nat) -> Nat:
    return own(p, a) + nb(p, a + 1) * 2

def terms(p: Nat, a: Nat, m: Nat) -> Nat:
    return min(modesize(p, a, 0, m), nb(p, a)) if m < own(p, a) else 1 if m < modes(p, a) else 0

def xdegree(p: Nat, a: Nat, m: Nat) -> Nat:
    return max(min(modesize(p, a, 1, m), maxdegree()), 2) if m < own(p, a) else 2

def ylength(p: Nat, a: Nat) -> Nat:
    return max(min(ydegree(p, a), maxdegree()), 2)

def ystart(p: Nat, a: Nat, m: Nat) -> Nat:
    return 0 if m < own(p, a) else nb(p, a) + (m - own(p, a)) // 2

def wide(p: Nat, a: Nat, m: Nat) -> Nat:
    return nb(p, a) if m < own(p, a) else nb(p, a) + nb(p, a + 1)

# To save memory, tables over (a, p, m, r, i) are flattened.
maxmodes = maxown() + 2 * maxchannels()

def extent(g: Nat) -> Nat:
    p = g // maxmodes % 2
    a = g // maxmodes // 2
    return wide(p, a, g % maxmodes) * (xdegree(p, a, g % maxmodes) + 4) if g % maxmodes < modes(p, a) else 1

@table(2 * na * maxmodes + 1)
def flatstart(g: Nat) -> Nat:
    return 0 if g == 0 else flatstart(g - 1) + extent(g - 1)

flat = flatstart(2 * na * maxmodes)

def start(p: Nat, a: Nat, m: Nat) -> Nat:
    return flatstart((2 * a + p) * maxmodes + m)

def nextmode(g: Nat, n: Nat) -> Nat:
    return g + 1 if n == flatstart(g + 1) else g

@table(flat)
def modeof(n: Nat) -> Nat:
    return 0 if n == 0 else nextmode(modeof(n - 1), n)

@table(flat, 5)
def index(n: Nat, k: Nat) -> Nat:
    p = modeof(n) // maxmodes % 2
    a = modeof(n) // maxmodes // 2
    m = modeof(n) % maxmodes
    return p if k == 0 else a if k == 1 else m if k == 2 else (n - start(p, a, m)) // (xdegree(p, a, m) + 4) if k == 3 else (n - start(p, a, m)) % (xdegree(p, a, m) + 4)

def decodes(n: Nat, p: Nat, a: Nat, m: Nat, r: Nat, i: Nat) -> Nat:
    return 1 if index(n, 0) == p and index(n, 1) == a and index(n, 2) == m and index(n, 3) == r and index(n, 4) == i else 0

assert all(decodes(start(p, a, m) + r * (xdegree(p, a, m) + 4) + i, p, a, m, r, i) == 1 for p in range(2) for a in range(na) for m in range(modes(p, a)) for r in range(wide(p, a, m)) for i in range(xdegree(p, a, m) + 4))

@table(flat)
def xraw(n: Nat) -> Real:
    p = index(n, 0)
    a = index(n, 1)
    m = own(p, a) - 1 - index(n, 2)
    qm = element(p, a, 8)
    o = place(qm, m, index(n, 3), 0)
    b = first(element(p, a, 7)) + index(n, 4) - 2
    d = dims(element(p, a, 7), 2)
    return sum(value(o + k) * value(b + k * d) for k in range(length(qm, m, index(n, 3)))) if index(n, 2) < own(p, a) and 2 <= index(n, 4) else 0

def xlocal(p: Nat, a: Nat, m: Nat, r: Nat, i: Nat) -> Real:
    return (xraw(start(p, a, m) + r * (xdegree(p, a, m) + 4) + i) if 2 <= i and i < xdegree(p, a, m) + 2 and r < terms(p, a, m) else real(0)) if m < own(p, a) else delta(i, (m - own(p, a)) % 2)

def ybasis(p: Nat, a: Nat, r: Nat, j: Nat) -> Real:
    return value(place(element(p, a, 6), r, 0, j - 2)) if 2 <= j and j + p != 3 and j < ylength(p, a) + 2 and r < nb(p, a) else real(0)

def ylocal(p: Nat, a: Nat, r: Nat, j: Nat) -> Real:
    return ybasis(p, a, r, j) if r < nb(p, a) else ybasis(p, a + 1, r - nb(p, a), j)

# Function n of kind 0 is an xlocal, and of kind 1 a ylocal. moment(t, ...) lists the Legendre moments on interval a
# of f, f'' or (x^2 + spring) f, for t = 0, 1, 2.
def unknown(kind: Nat, p: Nat, b: Nat, m: Nat, r: Nat, i: Nat) -> Real:
    return xlocal(p, b, m, r, i) if kind == 0 else ylocal(p, b, r, i)

def second(a: Nat, kind: Nat, p: Nat, b: Nat, m: Nat, r: Nat, i: Nat) -> Real:
    return (unknown(kind, p, b, m, r, 1) - unknown(kind, p, b, m, r, 3)) / 2 / rad(a) if i == 0 else ((unknown(kind, p, b, m, r, 1) + unknown(kind, p, b, m, r, 3)) / 2 - (unknown(kind, p, b, m, r, 0) - unknown(kind, p, b, m, r, 2)) / 2 / rad(a)) / rad(a) if i == 1 else unknown(kind, p, b, m, r, i + 2)

def derivative(a: Nat, kind: Nat, p: Nat, b: Nat, m: Nat, r: Nat, i: Nat) -> Real:
    return (unknown(kind, p, b, m, r, 0) - unknown(kind, p, b, m, r, 2)) / 2 / rad(a) if i == 0 else step(a, i) * (second(a, kind, p, b, m, r, i - 1) - second(a, kind, p, b, m, r, i + 1))

def plain(a: Nat, kind: Nat, p: Nat, b: Nat, m: Nat, r: Nat, i: Nat) -> Real:
    return (unknown(kind, p, b, m, r, 0) + unknown(kind, p, b, m, r, 2)) / 2 - rad(a) * derivative(a, kind, p, b, m, r, 1) if i == 0 else step(a, i) * (derivative(a, kind, p, b, m, r, i - 1) - derivative(a, kind, p, b, m, r, i + 1))

def moment(t: Nat, a: Nat, kind: Nat, p: Nat, b: Nat, m: Nat, r: Nat, i: Nat) -> Real:
    return plain(a, kind, p, b, m, r, i) if t == 0 else second(a, kind, p, b, m, r, i) if t == 1 else band(a, i, 0) * plain(a, kind, p, b, m, r, i - 2) + band(a, i, 1) * plain(a, kind, p, b, m, r, i - 1) + band(a, i, 2) * plain(a, kind, p, b, m, r, i) + band(a, i, 3) * plain(a, kind, p, b, m, r, i + 1) + band(a, i, 4) * plain(a, kind, p, b, m, r, i + 2)

@table(3, flat)
def xmoment(t: Nat, n: Nat) -> Real:
    return moment(t, index(n, 1), 0, index(n, 0), index(n, 1), index(n, 2), index(n, 3), index(n, 4)) if index(n, 3) < terms(index(n, 0), index(n, 1), index(n, 2)) else real(0)

@table(na, 2, 3, 2 * maxchannels(), maxdegree() + 4)
def ymoment(a: Nat, p: Nat, t: Nat, r: Nat, j: Nat) -> Real:
    return moment(t, 0, 1, p, a, 0, r, j)

@table(na, 2, 3, 3, 2 * maxchannels(), 2 * maxchannels())
def ygram(a: Nat, p: Nat, u: Nat, v: Nat, r: Nat, s: Nat) -> Real:
    return sum(mass(0, j) * (ymoment(a, p, u, r, j) * ymoment(a, p, v, s, j)) for j in range(max(ylength(p, a), ylength(p, a + 1)) + 4)) if r < nb(p, a) + nb(p, a + 1) and s < nb(p, a) + nb(p, a + 1) else real(0)

def push(p: Nat, a: Nat, m: Nat, r: Nat, i: Nat, u: Nat, t: Nat, v: Nat) -> Real:
    o = start(p, a, m)
    d = xdegree(p, a, m) + 4
    y = ystart(p, a, m)
    return sum(ygram(a, p, u, v, r, y + s) * xmoment(t, o + s * d + i) for s in range(terms(p, a, m)))

@table(2, 3, flat)
def pushed(k: Nat, u: Nat, n: Nat) -> Real:
    p = index(n, 0)
    a = index(n, 1)
    m = index(n, 2)
    r = index(n, 3)
    i = index(n, 4)
    return mass(a, i) * (push(p, a, m, r, i, u, 2, 2) - push(p, a, m, r, i, u, 1, 0) - push(p, a, m, r, i, u, 0, 1) if k == 0 else push(p, a, m, r, i, u, 0, 0))

def pair(p: Nat, a: Nat, l: Nat, m: Nat, t: Nat, u: Nat, k: Nat) -> Real:
    o = start(p, a, l)
    d = xdegree(p, a, l) + 4
    y = ystart(p, a, l)
    om = start(p, a, m)
    dm = xdegree(p, a, m) + 4
    return sum(xmoment(t, o + r * d + i) * pushed(k, u, om + (y + r) * dm + i) for r in range(terms(p, a, l)) for i in range(min(d, dm)))

@table(na, 2, maxmodes, 3, maxmodes)
def gram(a: Nat, p: Nat, m: Nat, k: Nat, l: Nat) -> Real:
    return (pair(p, a, l, m, 2, 2, 0) - pair(p, a, l, m, 1, 0, 0) - pair(p, a, l, m, 0, 1, 0) if k == 0 else pair(p, a, l, m, 2, 2, 1) - pair(p, a, l, m, 1, 0, 1) - pair(p, a, l, m, 0, 1, 1) + pair(p, a, l, m, 0, 0, 0) if k == 1 else pair(p, a, l, m, 0, 0, 1)) if l <= m and m < modes(p, a) else real(0)

# If this is negative, then some state f of sector (c, s) has |r|^2 + gamma |<r, f>| < kappa |f|^2, where r = (H - en) f.
# That holds whatever the tables amp and half are.
def trial(c: Nat, s: Nat, k: Nat, en: Real, kappa: Real, gamma: Real) -> Real:
    z = zoneof(c, k)
    size = zone(z, 0)
    n = centredegree(c, k)

    @table(halves(c), na, maxown())
    def coordinate(h: Nat, a: Nat, m: Nat) -> Real:
        return feature(parity(c, h), a, record(c, h, k), m, en) if m < own(parity(c, h), a) else 0

    @table(halves(c), na, maxown())
    def amp(h: Nat, a: Nat, m: Nat) -> Real:
        p = parity(c, h)
        return sum(graded(a, p, m, l) * coordinate(h, a, l) for l in range(own(p, a))) if m < own(p, a) else 0

    @table(halves(c), maxchannels(), zone(z, 2))
    def core(h: Nat, j: Nat, i: Nat) -> Real:
        q = element(parity(c, h), 1, 8)
        o = place(q, 0, j, i)
        d = dims(q, 1) * dims(q, 2)
        last = dims(q, 0) - 1
        return sum(amp(h, 1, last - r) * value(o + r * d) for r in range(used(q, j, i))) if j < dims(q, 1) and i < dims(q, 2) else 0

    @table(halves(c), size, size + zone(z, 2))
    def known(h: Nat, l: Nat, i: Nat) -> Real:
        q = zone(z, 3 + parity(c, h))
        o = first(q) + l
        return 0 if i < l else snap(lattice(firstsite(3 * k + c) + site(halves(c), h, i, l)) / (2 if i == l else 1), 1001, zone(z, 1)) if i < size else sum(core(h, j, i - size) * value(o + j * size) for j in range(used(q, 0, l)))

    @table(halves(c), n, size)
    def along(h: Nat, x: Nat, l: Nat) -> Real:
        q = zone(z, 5 + parity(c, 1 - h))
        o = place(q, l, 0, x)
        d = dims(q, 2)
        return sum(known(h, l, l + i) * value(o + i * d) for i in range(used(q, 0, x) - l))

    @table(halves(c), n, n)
    def half(h: Nat, x: Nat, y: Nat) -> Real:
        q = zone(z, 5 + parity(c, h))
        o = first(q) + y
        d = dims(q, 2)
        return sum(along(h, x, l) * value(o + l * d) for l in range(size))

    @table(halves(c), na + 1, maxchannels(), 2)
    def vertex(h: Nat, a: Nat, r: Nat, i: Nat) -> Real:
        return sum(amp(h, a, m) * xlocal(parity(c, h), a, m, r, i + 2) for m in range(own(parity(c, h), a)))

    @table(halves(c), na, maxmodes)
    def full(h: Nat, a: Nat, m: Nat) -> Real:
        return amp(h, a, m) if m < own(parity(c, h), a) else vertex(h, a + 1, (m - own(parity(c, h), a)) // 2, (m - own(parity(c, h), a)) % 2) if m < modes(parity(c, h), a) else real(0)

    @table(halves(c), 3)
    def valley(h: Nat, t: Nat) -> Real:
        return sum(full(h, a + 1, m) * (2 * sum(gram(a + 1, parity(c, h), m, t, l) * full(h, a + 1, l) for l in range(m)) + gram(a + 1, parity(c, h), m, t, m) * full(h, a + 1, m)) for a in range(na - 1) for m in range(modes(parity(c, h), a + 1)))

    def edge(h: Nat, i: Nat, j: Nat) -> Real:
        return sum(vertex(h, 1, r, i) * ybasis(parity(c, h), 1, r, j) for r in range(nb(parity(c, h), 1)))

    nx = max(n, max(ylength(0, 1), ylength(1, 1)))
    shifted = en + spr ** 2

    @table(nx + 10, nx + 10)
    def loc(i: Nat, j: Nat) -> Real:
        return edge(0, i, j) if i < 2 else sign(s) * edge(halves(c) - 1, j, i) if j < 2 else half(0, i - 2, j - 2) + sign(s) * half(halves(c) - 1, j - 2, i - 2) if i < n + 2 and j < n + 2 and i + parity(c, 1) != 3 and j + parity(c, 0) != 3 else real(0)

    @table(nx + 10, nx + 8)
    def wy(i: Nat, j: Nat) -> Real:
        return (loc(i, 1) - loc(i, 3)) / 2 / rad(0) if j == 0 else ((loc(i, 1) + loc(i, 3)) / 2 - (loc(i, 0) - loc(i, 2)) / 2 / rad(0)) / rad(0) if j == 1 else loc(i, j + 2)

    @table(nx + 10, nx + 7)
    def dy(i: Nat, j: Nat) -> Real:
        return (loc(i, 0) - loc(i, 2)) / 2 / rad(0) if j == 0 else step(0, j) * (wy(i, j - 1) - wy(i, j + 1))

    @table(nx + 10, nx + 6)
    def uy(i: Nat, j: Nat) -> Real:
        return (loc(i, 0) + loc(i, 2)) / 2 - rad(0) * dy(i, 1) if j == 0 else step(0, j) * (dy(i, j - 1) - dy(i, j + 1))

    @table(nx + 8, nx + 6)
    def fxx(i: Nat, j: Nat) -> Real:
        return (uy(1, j) - uy(3, j)) / 2 / rad(0) if i == 0 else ((uy(1, j) + uy(3, j)) / 2 - (uy(0, j) - uy(2, j)) / 2 / rad(0)) / rad(0) if i == 1 else uy(i + 2, j)

    @table(nx + 7, nx + 6)
    def fx(i: Nat, j: Nat) -> Real:
        return (uy(0, j) - uy(2, j)) / 2 / rad(0) if i == 0 else step(0, i) * (fxx(i - 1, j) - fxx(i + 1, j))

    @table(nx + 6, nx + 6)
    def f(i: Nat, j: Nat) -> Real:
        return (uy(0, j) + uy(2, j)) / 2 - rad(0) * fx(1, j) if i == 0 else step(0, i) * (fx(i - 1, j) - fx(i + 1, j))

    @table(nx + 6, nx + 4)
    def fxxyy(i: Nat, j: Nat) -> Real:
        return (wy(1, j) - wy(3, j)) / 2 / rad(0) if i == 0 else ((wy(1, j) + wy(3, j)) / 2 - (wy(0, j) - wy(2, j)) / 2 / rad(0)) / rad(0) if i == 1 else wy(i + 2, j)

    @table(nx + 5, nx + 4)
    def fxyy(i: Nat, j: Nat) -> Real:
        return (wy(0, j) - wy(2, j)) / 2 / rad(0) if i == 0 else step(0, i) * (fxxyy(i - 1, j) - fxxyy(i + 1, j))

    def fyy(i: Nat, j: Nat) -> Real:
        return (wy(0, j) + wy(2, j)) / 2 - rad(0) * fxyy(1, j) if i == 0 else step(0, i) * (fxyy(i - 1, j) - fxyy(i + 1, j))

    @table(nx + 4, nx + 6)
    def xf(i: Nat, j: Nat) -> Real:
        return band(0, i, 0) * f(i - 2, j) + band(0, i, 1) * f(i - 1, j) + band(0, i, 2) * f(i, j) + band(0, i, 3) * f(i + 1, j) + band(0, i, 4) * f(i + 2, j)

    @table(nx + 4, nx + 4)
    def res(i: Nat, j: Nat) -> Real:
        return band(0, j, 0) * xf(i, j - 2) + band(0, j, 1) * xf(i, j - 1) + band(0, j, 2) * xf(i, j) + band(0, j, 3) * xf(i, j + 1) + band(0, j, 4) * xf(i, j + 2) - fxx(i, j) - fyy(i, j) - shifted * f(i, j)

    rr = sum(mass(0, i) * sum(mass(0, j) * (res(i, j) * res(i, j)) for j in range(nx + 4)) for i in range(nx + 4))
    rf = sum(mass(0, i) * sum(mass(0, j) * (res(i, j) * f(i, j)) for j in range(nx + 4)) for i in range(nx + 4))
    ff = sum(mass(0, i) * sum(mass(0, j) * (f(i, j) * f(i, j)) for j in range(nx + 4)) for i in range(nx + 4))

    def both(t: Nat) -> Real:
        return valley(0, t) + valley(halves(c) - 1, t)

    return rr + both(0) - shifted * both(1) + shifted ** 2 * both(2) + gamma * abs(rf + both(1) / 2 - shifted * both(2)) - kappa * (ff + both(2))

def room(c: Nat, s: Nat, k: Nat) -> Real:
    return min((guess(c, number(c, s, k)) - below(c, s, k)) * (below(c, s, k + 1) - guess(c, number(c, s, k))), (guess(c, number(c, s, k)) - above(c, s, k)) * (above(c, s, k + 1) - guess(c, number(c, s, k))))

def skew(c: Nat, s: Nat, k: Nat) -> Real:
    return max(abs(2 * guess(c, number(c, s, k)) - below(c, s, k) - below(c, s, k + 1)), abs(2 * guess(c, number(c, s, k)) - above(c, s, k) - above(c, s, k + 1)))

assert all(below(c, s, k) < below(c, s, k + 1) and above(c, s, k) < above(c, s, k + 1) and 0 < room(c, s, k) for c in range(3) for s in range(2) for k in range(members(c, s)))

# ======== Rough counts at higher energies, by Neumann bracketing on a square and on slabs of the valleys. ========
def excess(en: Real, a: Real, c: Real) -> Real:
    return en - (a ** 2 * c ** 2 + spr * (a ** 2 + c ** 2))

def waves(w: Real, e: Real) -> Nat:
    return search(w * sqrt(e) / pi + 1.000123, 0, 1048576, 21) if 0 < e else 0

# The number of Neumann eigenvalues below e of a rectangle with sides w and h, or else a formula that bounds it.
def rectangle(w: Real, h: Real, e: Real) -> Real:
    return real(sum(1 if (k * pi / w) ** 2 + (l * pi / h) ** 2 < e else 0 for k in range(waves(w, e)) for l in range(waves(h, e)))) if e <= (waves(w, e) * pi / w) ** 2 and e <= (waves(h, e) * pi / h) ** 2 else (w * sqrt(e) / pi + 1) * (h * sqrt(e) / pi + 1)

def rung(j: Nat) -> Real:
    return lev + j * temp / 4

def shell(en: Real, i: Nat) -> Real:
    return 1.001 * sqrt(sqrt(en)) * exp(log(1.5 * en / sqrt(sqrt(en))) * i / 14)

def height(en: Real, t: Real) -> Real:
    return sqrt(max(en - spr * t ** 2, 0) / (t ** 2 + spr)) + 0.00001

def ring(en: Real, t: Real, u: Real) -> Real:
    return rectangle(u - t, height(en, t) - 0, excess(en, t, 0)) + rectangle(height(en, t) - 0, u - t, excess(en, 0, t))

def rough(en: Real) -> Real:
    return rectangle(shell(en, 0) - 0, shell(en, 0) - 0, excess(en, 0, 0)) + sum(ring(en, shell(en, i), shell(en, i + 1)) for i in range(14))

def fits(en: Real, t: Real, u: Real) -> Nat:
    return 1 if t < u and 0 < height(en, t) and height(en, t) <= t and excess(en, t, height(en, t)) <= 0 else 0

assert all(0 < shell(rung(j + 1), 0) and 3 * rung(j + 1) <= 2 * shell(rung(j + 1), 14) and all(fits(rung(j + 1), shell(rung(j + 1), i), shell(rung(j + 1), i + 1)) == 1 for i in range(14)) for j in range(120))

@table(120)
def roughcount(j: Nat) -> Real:
    return rough(rung(j + 1))

# ======== The partition function. ========
def beyond(c: Nat) -> Real:
    return sum((roughcount(j) - count(c)) * (exp(-rung(j) / temp) - exp(-rung(j + 1) / temp)) for j in range(120)) + 4 * (rung(120) + 6 * temp + 1) ** 3 * exp(-rung(120) / temp)

def most(c: Nat) -> Real:
    return sum(exp(-below(c, 0, k) / temp) for k in range(members(c, 0))) + sum(exp(-below(c, 1, k) / temp) for k in range(members(c, 1))) + beyond(c)

def least(c: Nat) -> Real:
    return sum(exp(-above(c, 0, k + 1) / temp) for k in range(members(c, 0))) + sum(exp(-above(c, 1, k + 1) / temp) for k in range(members(c, 1)))

assert most(0) + 2 * most(1) + most(2) <= exp(-(0.4039597925703863369055875071290651781865072003906392158006730827395853940843125875987) / temp)
assert exp(-(0.4039597925703863369055875071290651781865072003906392158006730827395853940843125968739) / temp) < least(0) + 2 * least(1) + least(2)
assert all(trial(c, s, number(c, s, k), guess(c, number(c, s, k)), room(c, s, k), skew(c, s, k)) < 0 for c in range(3) for s in range(2) for k in range(members(c, s)))
```

The certificate's arrays, by value or by size: members = [[910, 900], [1349, 0], [450, 440]]; record: 3 × 2 × 1810; spread: 3 × 2 × 1810; centredegree: 3 × 1810; chunkof: 3 × 2 × 1810; zoneof: 3 × 1810; zone: 5 × 9; own: 2 × 16; channels = [[0, 45, 37, 33, 30, 27, 25, 22, 20, 17, 14, 11, 8, 6, 3, 0], [0, 42, 34, 28, 22, 17, 11, 5, 1, 0, 0, 0, 0, 0, 0, 0]]; ydegree: 2 × 16; modesize: 2 × 16 × 2 × 310; element: 2 × 16 × 9; pivot: 2 × 15 × 310 × 8; halfstate: 2 × 2 × 3159; order = 9; level = 196.4563871020436; margin = 0.015625; grid: 346; gridsize = 345; cellcount = 914; nodecount = 844; cellat: 914 × 2; inputs: 844; input: 844 × 5; maxinputs = 5; maxdim = 414; faces: 844; face: 844 × 13 × 3; pattern: 58 × 414; patternof: 3 × 844; dim: 3 × 844; rank: 3 × 844; frontarray: 3 × 844; negarray: 3 × 844; dims: 1711 × 3; first: 1712; firstrec: 1712; firstidx: 1712; symlow: 13195732; symhigh: 13195732; weights: 1711 × 20; raw: 4559685; reclow: 159738; rechigh: 159738; idxstep: 139797; neighbour: 20 × 3; arrays = 1711; knots = 15; knot = [0.0, 6.375, 10.25, 15.875, 23.5, 32.75, 43.625, 56.25, 70.5, 86.5, 104.25, 123.75, 145.0, 168.0, 192.75, 219.25]; maxdegree = 228; maxown = 310; maxchannels = 45; zones = 5; maxlattice = 60; frequency = [5.3125, 4.75, 3.9375, 3.1875, 2.8125].

## Proof

Comments that start with `-->` or `/->` are Lean's own output: what is new in the first goal and its hypotheses before the next tactic, apart from very long entries. In them, … is a subterm that hasn't changed since that goal or hypothesis was last shown.

```lean
/-! ## Legendre moments on an interval -/
noncomputable section
namespace YM
open Finset

def P : ℕ → ℝ → ℝ
  | 0, _ => 1
  | 1, s => s
  | (k+2), s => ((2*k+3) * s * P (k+1) s - (k+1) * P k s) / (k+2)

def dP : ℕ → ℝ → ℝ
  | 0, _ => 0
  | 1, _ => 1
  | (k+2), s => dP k s + (2*k+3) * P (k+1) s

lemma P_rec (k : ℕ) (s : ℝ) : (k+2) * P (k+2) s = (2*k+3) * s * P (k+1) s - (k+1) * P k s := by
  rw [P]; /-> ⊢ (↑k + 2) * (((2 * ↑k + 3) * s * P (k + 1) s - (↑k + 1) * P k s) / (↑k + 2)) = … -/ field_simp

lemma P_three (k : ℕ) (s : ℝ) : (2*k+1) * s * P k s = (k+1) * P (k+1) s + k * P (k-1) s := by
  cases k with
  | zero => simp [P]
  | succ k => simp only [Nat.add_sub_cancel]; push_cast; linear_combination -P_rec k s

lemma dP_inv (k : ℕ) (s : ℝ) :
    s * dP (k+1) s - dP k s = (k+1) * P (k+1) s ∧ dP (k+1) s - s * dP k s = (k+1) * P k s := by
  induction k with
  --> ⊢ s * dP (0 + 1) s - dP 0 s = (↑0 + 1) * P (0 + 1) s ∧ dP (0 + 1) s - s * dP 0 s = (↑0 + 1) * P 0 s
  | zero => simp [P, dP]
  | succ k ih =>
    --> ih : s * dP (k + 1) s - dP k s = (↑k + 1) * P (k + 1) s ∧ dP (k + 1) s - s * dP k s = (↑k + 1) * P k s
    --> ⊢ s * dP (k + 1 + 1) s - dP (k + 1) s = (↑(k + 1) + 1) * P (k + 1 + 1) s ∧ dP (k + 1 + 1) s - s * dP (k + 1) s = (↑(k + 1) + 1) * P (k + 1) s
    rw [dP]; push_cast
    --> ⊢ s * (dP k s + (2 * ↑k + 3) * P (k + 1) s) - dP (k + 1) s = (↑k + 1 + 1) * P (k + 1 + 1) s ∧ dP k s + (2 * ↑k + 3) * P (k + 1) s - s * dP (k + 1) s = (↑k + 1 + 1) * P (k + 1) s
    exact ⟨by linear_combination -P_rec k s - ih.2, by linear_combination -ih.1⟩

lemma P_deriv (k : ℕ) (s : ℝ) : HasDerivAt (P k) (dP k s) s := by
  induction k using Nat.twoStepInduction with
  --> ⊢ HasDerivAt (P 0) (dP 0 s) s
  | zero => exact hasDerivAt_const s (1:ℝ)
  --> ⊢ HasDerivAt (P 1) (dP 1 s) s
  | one => exact hasDerivAt_id s
  | more k h0 h1 =>
    --> h0 : HasDerivAt (P k) (dP k s) s;  h1 : HasDerivAt (P (k + 1)) (dP (k + 1) s) s
    --> ⊢ HasDerivAt (P (k + 2)) (dP (k + 2) s) s
    have h := ((((hasDerivAt_id' s).const_mul (2*(k:ℝ)+3)).fun_mul h1).fun_sub
      (h0.const_mul ((k:ℝ)+1))).div_const ((k:ℝ)+2)
    --> h : HasDerivAt (fun x => ((2 * ↑k + 3) * x * P (k + 1) x - (↑k + 1) * P k x) / (↑k + 2)) (((2 * ↑k + 3) * 1 * P (k + 1) s + (2 * ↑k + 3) * s * dP (k + 1) s - (↑k + 1) * dP k s) / (↑k + 2)) s
    have e : P (k+2) = fun s => ((2*k+3) * s * P (k+1) s - (k+1) * P k s) / (k+2) := by
      funext s; /-> h0 : HasDerivAt (P k) (dP k s✝) s✝;  h1 : HasDerivAt (P (k + 1)) (dP (k + 1) s✝) s✝;  h : HasDerivAt … (((2 * ↑k + 3) * 1 * P (k + 1) s✝ + (2 * ↑k + 3) * s✝ * dP (k + 1) s✝ - (↑k + 1) * dP k s✝) / (↑k + 2)) s✝  ⊢ P (k + 2) s = ((2 * ↑k + 3) * s * P (k + 1) s - (↑k + 1) * P k s) / (↑k + 2) -/ rw [P]
    rw [e]
    --> ⊢ HasDerivAt (fun s => ((2 * ↑k + 3) * s * P (k + 1) s - (↑k + 1) * P k s) / (↑k + 2)) (dP (k + 2) s) s
    refine h.congr_deriv ?_
    --> ⊢ ((2 * ↑k + 3) * 1 * P (k + 1) s + (2 * ↑k + 3) * s * dP (k + 1) s - (↑k + 1) * dP k s) / (↑k + 2) = dP (k + 2) s
    rw [dP, div_eq_iff (by positivity)]
    --> ⊢ … - (↑k + 1) * dP k s = (dP k s + (2 * ↑k + 3) * P (k + 1) s) * (↑k + 2)
    linear_combination (2*(k:ℝ)+3) * (dP_inv k s).1

@[fun_prop] lemma P_cont (k : ℕ) : Continuous (P k) :=
  continuous_iff_continuousAt.2 fun s => (P_deriv k s).continuousAt

lemma P_ends (k : ℕ) : P k 1 = 1 ∧ P k (-1) = (-1)^k := by
  induction k using Nat.twoStepInduction with
  --> ⊢ P 0 1 = 1 ∧ P 0 (-1) = (-1) ^ 0
  | zero => simp [P]
  --> ⊢ P 1 1 = 1 ∧ P 1 (-1) = (-1) ^ 1
  | one => simp [P]
  --> h0 : P k 1 = 1 ∧ P k (-1) = (-1) ^ k;  h1 : P (k + 1) 1 = 1 ∧ P (k + 1) (-1) = (-1) ^ (k + 1)
  --> ⊢ P (k + 2) 1 = 1 ∧ P (k + 2) (-1) = (-1) ^ (k + 2)
  | more k h0 h1 => simp only [P, h0.1, h0.2, h1.1, h1.2]; /-> ⊢ ((2 * ↑k + 3) * 1 * 1 - (↑k + 1) * 1) / (↑k + 2) = 1 ∧ ((2 * ↑k + 3) * -1 * (-1) ^ (k + 1) - (↑k + 1) * (-1) ^ k) / (↑k + 2) = (-1) ^ (k + 2) -/ constructor <;> field_simp <;> ring

/-- The integral over an interval. -/
def J (a b : ℝ) (f : ℝ → ℝ) : ℝ := ∫ x in a..b, f x

variable {a b : ℝ} {f g f' : ℝ → ℝ}

lemma J_add (hf : Continuous f) (hg : Continuous g) : J a b (fun x => f x + g x) = J a b f + J a b g :=
  intervalIntegral.integral_add (hf.intervalIntegrable _ _) (hg.intervalIntegrable _ _)
lemma J_sub (hf : Continuous f) (hg : Continuous g) : J a b (fun x => f x - g x) = J a b f - J a b g :=
  intervalIntegral.integral_sub (hf.intervalIntegrable _ _) (hg.intervalIntegrable _ _)
lemma J_mul (c : ℝ) : J a b (fun x => c * f x) = c * J a b f := intervalIntegral.integral_const_mul _ _
lemma J_sum {s : Finset ℕ} {F : ℕ → ℝ → ℝ} (h : ∀ k, Continuous (F k)) :
    J a b (fun x => ∑ k ∈ s, F k x) = ∑ k ∈ s, J a b (F k) :=
  intervalIntegral.integral_finsetSum fun k _ => (h k).intervalIntegrable _ _
lemma J_congr (h : ∀ x, f x = g x) : J a b f = J a b g := by rw [funext h]
lemma J_mono (hab : a ≤ b) (hf : Continuous f) (hg : Continuous g) (h : ∀ x ∈ Set.Icc a b, f x ≤ g x) :
    J a b f ≤ J a b g :=
  intervalIntegral.integral_mono_on hab (hf.intervalIntegrable _ _) (hg.intervalIntegrable _ _) h
lemma J_nonneg (hab : a ≤ b) (h : ∀ x ∈ Set.Icc a b, 0 ≤ f x) : 0 ≤ J a b f :=
  intervalIntegral.integral_nonneg hab h
lemma J_deriv (hf : ∀ x, HasDerivAt f (f' x) x) (h : Continuous f') : J a b f' = f b - f a :=
  intervalIntegral.integral_eq_sub_of_hasDerivAt (fun x _ => hf x) (h.intervalIntegrable _ _)
lemma J_split (c : ℝ) (hf : Continuous f) : J a b f = J a c f + J c b f :=
  (intervalIntegral.integral_add_adjacent_intervals (hf.intervalIntegrable _ _) (hf.intervalIntegrable _ _)).symm
lemma J_cells (t : ℕ → ℝ) (n : ℕ) (hf : Continuous f) : J (t 0) (t n) f = ∑ i ∈ range n, J (t i) (t (i+1)) f :=
  (intervalIntegral.sum_integral_adjacent_intervals fun _ _ => hf.intervalIntegrable _ _).symm

@[fun_prop] lemma J_cont {X : Type*} [TopologicalSpace X] {F : X → ℝ → ℝ}
    (h : Continuous fun p : X × ℝ => F p.1 p.2) : Continuous fun y => J a b (F y) :=
  intervalIntegral.continuous_parametric_intervalIntegral_of_continuous' h a b

lemma cont_of_deriv (hf : ∀ x, HasDerivAt f (f' x) x) : Continuous f :=
  continuous_iff_continuousAt.2 fun s => (hf s).continuousAt

def L (a b : ℝ) (k : ℕ) (x : ℝ) : ℝ := P k ((2*x - a - b) / (b - a))
@[fun_prop] lemma L_cont (k : ℕ) : Continuous (L a b k) := by unfold L; /-> ⊢ Continuous fun x => P k ((2 * x - a - b) / (b - a)) -/ fun_prop
def mom (a b : ℝ) (k : ℕ) (f : ℝ → ℝ) : ℝ := J a b (fun x => f x * L a b k x) / (b - a)
def wt (a b : ℝ) (k : ℕ) : ℝ := (b - a) * (2*k+1)
def ser (a b : ℝ) (n : ℕ) (c : ℕ → ℝ) (x : ℝ) : ℝ := ∑ k ∈ range n, (2*k+1) * c k * L a b k x
@[fun_prop] lemma ser_cont (n : ℕ) (c : ℕ → ℝ) : Continuous (ser a b n c) := by unfold ser; /-> ⊢ Continuous fun x => ∑ k ∈ range n, (2 * ↑k + 1) * c k * L a b k x -/ fun_prop
lemma wt_pos (hab : a < b) (k : ℕ) : 0 < wt a b k := mul_pos (sub_pos.2 hab) (by positivity)

@[fun_prop] lemma mom_cont {X : Type*} [TopologicalSpace X] {F : X → ℝ → ℝ} (k : ℕ)
    (h : Continuous fun p : X × ℝ => F p.1 p.2) : Continuous fun y => mom a b k (F y) :=
  (J_cont (F := fun y x => F y x * L a b k x) (h.mul (by fun_prop))).div_const _

lemma mom_add (k : ℕ) (hf : Continuous f) (hg : Continuous g) :
    mom a b k (fun x => f x + g x) = mom a b k f + mom a b k g := by
  simp only [mom, add_mul]; /-> ⊢ (J a b fun x => f x * L a b k x + g x * L a b k x) / (b - a) = (J a b fun x => f x * L a b k x) / (b - a) + (J a b fun x => g x * L a b k x) / (b - a) -/ rw [J_add (by fun_prop) (by fun_prop), add_div]
lemma mom_sub (k : ℕ) (hf : Continuous f) (hg : Continuous g) :
    mom a b k (fun x => f x - g x) = mom a b k f - mom a b k g := by
  simp only [mom, sub_mul]; /-> ⊢ (J a b fun x => f x * L a b k x - g x * L a b k x) / (b - a) = (J a b fun x => f x * L a b k x) / (b - a) - (J a b fun x => g x * L a b k x) / (b - a) -/ rw [J_sub (by fun_prop) (by fun_prop), sub_div]
lemma mom_mul (k : ℕ) (c : ℝ) : mom a b k (fun x => c * f x) = c * mom a b k f := by
  simp only [mom, mul_assoc, J_mul, mul_div_assoc]
lemma mom_sum (k : ℕ) {s : Finset ℕ} {F : ℕ → ℝ → ℝ} (h : ∀ k, Continuous (F k)) :
    mom a b k (fun x => ∑ j ∈ s, F j x) = ∑ j ∈ s, mom a b k (F j) := by
  simp only [mom, sum_mul]; /-> ⊢ (J a b fun x => ∑ i ∈ s, F i x * L a b k x) / (b - a) = ∑ j ∈ s, (J a b fun x => F j x * L a b k x) / (b - a) -/ rw [J_sum (by intro j; have := h j; fun_prop), sum_div]

lemma L_three (hab : a < b) (k : ℕ) (x : ℝ) : x * L a b k x =
    (a+b)/2 * L a b k x + (b-a)/2/(2*k+1) * ((k+1) * L a b (k+1) x + k * L a b (k-1) x) := by
  have := (sub_pos.2 hab).ne'
  --> this : b - a ≠ 0
  unfold L; rw [← P_three]; generalize P k _ = p; field_simp; /-> p : ℝ  ⊢ x * p * 2 = p * (a + b + (x * 2 - a - b)) -/ ring

lemma mom_x (hab : a < b) (k : ℕ) (hf : Continuous f) : mom a b k (fun x => x * f x) =
    (a+b)/2 * mom a b k f + (b-a)/2/(2*k+1) * ((k+1) * mom a b (k+1) f + k * mom a b (k-1) f) := by
  unfold mom
  --> ⊢ (J a b fun x => (fun x => x * f x) x * L a b k x) / (b - a) = (a + b) / 2 * ((J a b fun x => f x * L a b k x) / (b - a)) + (b - a) / 2 / (2 * ↑k + 1) * ((↑k + 1) * ((J a b fun x => f x * L a b (k + 1) x) / (b - a)) + ↑k * ((J a b fun x => f x * L a b (k - 1) x) / (b - a)))
  rw [J_congr (g := fun x => (a+b)/2 * (f x * L a b k x) + (b-a)/2/(2*k+1) *
    ((k+1) * (f x * L a b (k+1) x) + k * (f x * L a b (k-1) x)))
    (fun x => by linear_combination f x * L_three hab k x)]
  --> ⊢ (J a b fun x => (a + b) / 2 * (f x * L a b k x) + (b - a) / 2 / (2 * ↑k + 1) * ((↑k + 1) * (f x * L a b (k + 1) x) + ↑k * (f x * L a b (k - 1) x))) / (b - a) = …
  simp (disch := fun_prop) only [J_add, J_mul]; /-> ⊢ (((a + b) / 2 * J a b fun x => f x * L a b k x) + (b - a) / 2 / (2 * ↑k + 1) * (((↑k + 1) * J a b fun x => f x * L a b (k + 1) x) + ↑k * J a b fun x => f x * L a b (k - 1) x)) / (b - a) = … -/ ring

lemma mom_deriv (hab : a < b) (hf : ∀ x, HasDerivAt f (f' x) x) (h : Continuous f') :
    (b-a) * mom a b 0 f' = f b - f a ∧ (b-a) * mom a b 1 f' = f b + f a - 2 * mom a b 0 f ∧
    ∀ k : ℕ, (b-a) * mom a b (k+2) f' = (b-a) * mom a b k f' - 2 * (2*k+3) * mom a b (k+1) f := by
  have h0 := (sub_pos.2 hab).ne'
  --> h0 : b - a ≠ 0
  have hc := cont_of_deriv hf
  --> hc : Continuous f
  have hL (k : ℕ) (x : ℝ) : HasDerivAt (L a b k) (dP k ((2*x - a - b) / (b - a)) * (2*1/(b-a))) x :=
    (P_deriv k _).comp x (((((hasDerivAt_id' x).const_mul 2).sub_const a).sub_const b).div_const (b-a))
  have hb (k : ℕ) : L a b k b = 1 := by
    rw [L, show (2*b-a-b)/(b-a) = 1 by field_simp; ring, (P_ends k).1]
  have ha (k : ℕ) : L a b k a = (-1)^k := by
    rw [L, show (2*a-a-b)/(b-a) = -1 by field_simp; ring, (P_ends k).2]
  simp only [mom, mul_div_cancel₀ _ h0]
  --> ⊢ (J a b fun x => f' x * L a b 0 x) = f b - f a ∧ (J a b fun x => f' x * L a b 1 x) = f b + f a - 2 * ((J a b fun x => f x * L a b 0 x) / (b - a)) ∧ ∀ (k : ℕ), (J a b fun x => f' x * L a b (k + 2) x) = (J a b fun x => f' x * L a b k x) - 2 * (2 * ↑k + 3) * ((J a b fun x => f x * L a b (k + 1) x) / (b - a))
  refine ⟨?_, ?_, fun k => ?_⟩
  --> ⊢ (J a b fun x => f' x * L a b 0 x) = f b - f a
  · simpa [L, P] using J_deriv (a := a) (b := b) hf h
  --> ⊢ (J a b fun x => f' x * L a b 1 x) = f b + f a - 2 * ((J a b fun x => f x * L a b 0 x) / (b - a))
  · have := J_deriv (a := a) (b := b) (f' := fun x => f' x * L a b 1 x + 2/(b-a) * (f x * L a b 0 x))
      (fun x => ((hf x).fun_mul (hL 1 x)).congr_deriv (by simp only [dP, L, P]; ring)) (by fun_prop)
    --> this : (J a b fun x => f' x * L a b 1 x + 2 / (b - a) * (f x * L a b 0 x)) = f b * L a b 1 b - f a * L a b 1 a
    simp (disch := fun_prop) only [J_add, J_mul, ha, hb] at this
    --> this : ((J a b fun x => f' x * L a b 1 x) + 2 / (b - a) * J a b fun x => f x * L a b 0 x) = f b * 1 - f a * (-1) ^ 1
    linear_combination this
  --> k : ℕ
  · have := J_deriv (a := a) (b := b) (f' := fun x => f' x * L a b (k+2) x - f' x * L a b k x +
        2*(2*k+3)/(b-a) * (f x * L a b (k+1) x))
      (fun x => ((hf x).fun_mul ((hL (k+2) x).fun_sub (hL k x))).congr_deriv (by simp only [dP, L]; ring)) (by fun_prop)
    --> this : (J a b fun x => f' x * L a b (k + 2) x - f' x * L a b k x + 2 * (2 * ↑k + 3) / (b - a) * (f x * L a b (k + 1) x)) = f b * (L a b (k + 2) b - L a b k b) - f a * (L a b (k + 2) a - L a b k a)
    simp (disch := fun_prop) only [J_add, J_sub, J_mul, ha, hb] at this
    --> this : (((J a b fun x => f' x * L a b (k + 2) x) - J a b fun x => f' x * L a b k x) + 2 * (2 * ↑k + 3) / (b - a) * J a b fun x => f x * L a b (k + 1) x) = f b * (1 - 1) - f a * ((-1) ^ (k + 2) - (-1) ^ k)
    linear_combination this

lemma mom_L (hab : a < b) (j k : ℕ) : mom a b k (L a b j) = if j = k then 1 / (2*(k:ℝ)+1) else 0 := by
  have h0 := (sub_pos.2 hab).ne'
  --> h0 : b - a ≠ 0
  induction j using Nat.strong_induction_on generalizing k with
  | _ j ih =>
  --> ih : ∀ m < j, ∀ (k : ℕ), mom a b k (L a b m) = if m = k then 1 / (2 * ↑k + 1) else 0
  rcases j with _ | j
  --> ih : ∀ m < 0, ∀ (k : ℕ), mom a b k (L a b m) = if m = k then 1 / (2 * ↑k + 1) else 0
  --> ⊢ mom a b k (L a b 0) = if 0 = k then 1 / (2 * ↑k + 1) else 0
  · obtain ⟨-, h1, h2⟩ := mom_deriv (f := L a b 0) (f' := fun _ => 0) hab (fun x => hasDerivAt_const x (1:ℝ)) (by fun_prop)
    --> h1 : ((b - a) * mom a b 1 fun x => 0) = L a b 0 b + L a b 0 a - 2 * mom a b 0 (L a b 0)
    --> h2 : ∀ (k : ℕ), ((b - a) * mom a b (k + 2) fun x => 0) = ((b - a) * mom a b k fun x => 0) - 2 * (2 * ↑k + 3) * mom a b (k + 1) (L a b 0)
    have hz (k) : mom a b k (fun _ => 0) = 0 := by simp [mom, J]
    --> hz : ∀ (k : ℕ), (mom a b k fun x => 0) = 0
    rcases k with _ | k
    --> ⊢ mom a b 0 (L a b 0) = if 0 = 0 then 1 / (2 * ↑0 + 1) else 0
    · rw [hz, show L a b 0 b = 1 from rfl, show L a b 0 a = 1 from rfl] at h1; simp; /-> h1 : (b - a) * 0 = 1 + 1 - 2 * mom a b 0 (L a b 0)  ⊢ mom a b 0 (L a b 0) = 1 -/ linarith
    --> ⊢ mom a b (k + 1) (L a b 0) = if 0 = k + 1 then 1 / (2 * ↑(k + 1) + 1) else 0
    · have := h2 k
      --> this : ((b - a) * mom a b (k + 2) fun x => 0) = ((b - a) * mom a b k fun x => 0) - 2 * (2 * ↑k + 3) * mom a b (k + 1) (L a b 0)
      rw [hz, hz] at this
      --> this : (b - a) * 0 = (b - a) * 0 - 2 * (2 * ↑k + 3) * mom a b (k + 1) (L a b 0)
      rw [if_neg (by omega)]
      --> ⊢ mom a b (k + 1) (L a b 0) = 0
      exact (mul_eq_zero.1 (show 2*(2*(k:ℝ)+3) * _ = 0 by linarith)).resolve_left (by positivity)
  --> ih : ∀ m < j + 1, ∀ (k : ℕ), mom a b k (L a b m) = if m = k then 1 / (2 * ↑k + 1) else 0
  --> ⊢ mom a b k (L a b (j + 1)) = if j + 1 = k then 1 / (2 * ↑k + 1) else 0
  · have h := mom_x hab k (L_cont (a := a) (b := b) j)
    --> h : (mom a b k fun x => x * L a b j x) = (a + b) / 2 * mom a b k (L a b j) + (b - a) / 2 / (2 * ↑k + 1) * ((↑k + 1) * mom a b (k + 1) (L a b j) + ↑k * mom a b (k - 1) (L a b j))
    simp only [L_three hab j] at h
    --> h : (mom a b k fun x => (a + b) / 2 * L a b j x + (b - a) / 2 / (2 * ↑j + 1) * ((↑j + 1) * L a b (j + 1) x + ↑j * L a b (j - 1) x)) = …
    simp (disch := fun_prop) only [mom_add, mom_mul] at h
    --> h : (a + b) / 2 * mom a b k (L a b j) + (b - a) / 2 / (2 * ↑j + 1) * ((↑j + 1) * mom a b k (L a b (j + 1)) + ↑j * mom a b k (L a b (j - 1))) = …
    simp only [ih j (by omega), ih (j-1) (by omega)] at h
    --> h : ((a + b) / 2 * if j = k then 1 / (2 * ↑k + 1) else 0) + (b - a) / 2 / (2 * ↑j + 1) * (… + ↑j * if j - 1 = k then 1 / (2 * ↑k + 1) else 0) = ((a + b) / 2 * if j = k then 1 / (2 * ↑k + 1) else 0) + (b - a) / 2 / (2 * ↑k + 1) * (((↑k + 1) * if j = k + 1 then 1 / (2 * ↑(k + 1) + 1) else 0) + ↑k * if j = k - 1 then 1 / (2 * ↑(k - 1) + 1) else 0)
    apply mul_left_cancel₀ (show (b-a)/2/(2*j+1) * (j+1) ≠ 0 by positivity)
    --> ⊢ (b - a) / 2 / (2 * ↑j + 1) * (↑j + 1) * mom a b k (L a b (j + 1)) = (b - a) / 2 / (2 * ↑j + 1) * (↑j + 1) * …
    by_cases e1 : j + 1 = k
    --> e1 : j + 1 = k
    · subst e1
      --> ⊢ … * mom a b (j + 1) (L a b (j + 1)) = … * if j + 1 = j + 1 then 1 / (2 * ↑(j + 1) + 1) else 0
      simp (disch := omega) only [if_pos, if_neg] at h ⊢
      --> h : (a + b) / 2 * 0 + (b - a) / 2 / (2 * ↑j + 1) * ((↑j + 1) * mom a b (j + 1) (L a b (j + 1)) + ↑j * 0) = (a + b) / 2 * 0 + (b - a) / 2 / (2 * ↑(j + 1) + 1) * ((↑(j + 1) + 1) * 0 + ↑(j + 1) * (1 / (2 * ↑(j + 1 - 1) + 1)))
      --> ⊢ … = … * if True then 1 / (2 * ↑(j + 1) + 1) else 0
      push_cast at h ⊢; /-> h : … = (a + b) / 2 * 0 + (b - a) / 2 / (2 * (↑j + 1) + 1) * ((↑j + 1 + 1) * 0 + (↑j + 1) * (1 / (2 * ↑j + 1)))  ⊢ … = … * (1 / (2 * (↑j + 1) + 1)) -/ linear_combination h
    --> e1 : ¬j + 1 = k
    by_cases e2 : j = k + 1
    --> e2 : j = k + 1
    · subst e2
      --> ih : ∀ m < k + 1 + 1, ∀ (k : ℕ), mom a b k (L a b m) = if m = k then 1 / (2 * ↑k + 1) else 0
      --> h : ((a + b) / 2 * if k + 1 = k then 1 / (2 * ↑k + 1) else 0) + (b - a) / 2 / (2 * ↑(k + 1) + 1) * ((↑(k + 1) + 1) * mom a b k (L a b (k + 1 + 1)) + ↑(k + 1) * if k + 1 - 1 = k then 1 / (2 * ↑k + 1) else 0) = ((a + b) / 2 * if k + 1 = k then 1 / (2 * ↑k + 1) else 0) + (b - a) / 2 / (2 * ↑k + 1) * (((↑k + 1) * if k + 1 = k + 1 then 1 / (2 * ↑(k + 1) + 1) else 0) + ↑k * if k + 1 = k - 1 then 1 / (2 * ↑(k - 1) + 1) else 0)
      --> e1 : ¬k + 1 + 1 = k
      --> ⊢ (b - a) / 2 / (2 * ↑(k + 1) + 1) * (↑(k + 1) + 1) * mom a b k (L a b (k + 1 + 1)) = (b - a) / 2 / (2 * ↑(k + 1) + 1) * (↑(k + 1) + 1) * if k + 1 + 1 = k then 1 / (2 * ↑k + 1) else 0
      simp (disch := omega) only [if_pos, if_neg] at h ⊢
      --> h : (a + b) / 2 * 0 + (b - a) / 2 / (2 * ↑(k + 1) + 1) * (… + ↑(k + 1) * (1 / (2 * ↑k + 1))) = (a + b) / 2 * 0 + (b - a) / 2 / (2 * ↑k + 1) * (((↑k + 1) * if True then 1 / (2 * ↑(k + 1) + 1) else 0) + ↑k * 0)
      --> ⊢ (b - a) / 2 / (2 * ↑(k + 1) + 1) * (↑(k + 1) + 1) * mom a b k (L a b (k + 1 + 1)) = (b - a) / 2 / (2 * ↑(k + 1) + 1) * (↑(k + 1) + 1) * 0
      push_cast at h ⊢; /-> h : (a + b) / 2 * 0 + (b - a) / 2 / (2 * (↑k + 1) + 1) * ((↑k + 1 + 1) * mom a b k (L a b (k + 1 + 1)) + (↑k + 1) * (1 / (2 * ↑k + 1))) = (a + b) / 2 * 0 + (b - a) / 2 / (2 * ↑k + 1) * ((↑k + 1) * (1 / (2 * (↑k + 1) + 1)) + ↑k * 0)  ⊢ (b - a) / 2 / (2 * (↑k + 1) + 1) * (↑k + 1 + 1) * mom a b k (L a b (k + 1 + 1)) = (b - a) / 2 / (2 * (↑k + 1) + 1) * (↑k + 1 + 1) * 0 -/ linear_combination h
    --> e2 : ¬j = k + 1
    by_cases e3 : j = 0 ∧ k = 0
    --> e3 : j = 0 ∧ k = 0
    · obtain ⟨rfl, rfl⟩ := e3
      --> ih : ∀ m < 0 + 1, ∀ (k : ℕ), mom a b k (L a b m) = if m = k then 1 / (2 * ↑k + 1) else 0
      --> h : ((a + b) / 2 * if 0 = 0 then 1 / (2 * ↑0 + 1) else 0) + (b - a) / 2 / (2 * ↑0 + 1) * ((↑0 + 1) * mom a b 0 (L a b (0 + 1)) + ↑0 * if 0 - 1 = 0 then 1 / (2 * ↑0 + 1) else 0) = ((a + b) / 2 * if 0 = 0 then 1 / (2 * ↑0 + 1) else 0) + (b - a) / 2 / (2 * ↑0 + 1) * (((↑0 + 1) * if 0 = 0 + 1 then 1 / (2 * ↑(0 + 1) + 1) else 0) + ↑0 * if 0 = 0 - 1 then 1 / (2 * ↑(0 - 1) + 1) else 0)
      --> e1 : ¬0 + 1 = 0;  e2 : ¬0 = 0 + 1
      --> ⊢ (b - a) / 2 / (2 * ↑0 + 1) * (↑0 + 1) * mom a b 0 (L a b (0 + 1)) = (b - a) / 2 / (2 * ↑0 + 1) * (↑0 + 1) * if 0 + 1 = 0 then 1 / (2 * ↑0 + 1) else 0
      simpa using h
    --> e3 : ¬(j = 0 ∧ k = 0)
    · simp (disch := omega) only [if_neg] at h ⊢
      --> h : … + (b - a) / 2 / (2 * ↑j + 1) * (… + ↑j * 0) = … + (b - a) / 2 / (2 * ↑k + 1) * ((↑k + 1) * 0 + ↑k * 0)
      --> ⊢ (b - a) / 2 / (2 * ↑j + 1) * (↑j + 1) * mom a b k (L a b (j + 1)) = (b - a) / 2 / (2 * ↑j + 1) * (↑j + 1) * 0
      linear_combination h

lemma mom_ser (hab : a < b) (n k : ℕ) (c : ℕ → ℝ) : mom a b k (ser a b n c) = if k < n then c k else 0 := by
  unfold ser
  --> ⊢ (mom a b k fun x => ∑ k ∈ range n, (2 * ↑k + 1) * c k * L a b k x) = if k < n then c k else 0
  rw [mom_sum _ (by fun_prop)]
  --> ⊢ (∑ j ∈ range n, mom a b k fun x => (2 * ↑j + 1) * c j * L a b j x) = if k < n then c k else 0
  simp only [mom_mul, mom_L hab, mul_ite, mul_zero, sum_ite_eq', mem_range]
  --> ⊢ (if k < n then (2 * ↑k + 1) * c k * (1 / (2 * ↑k + 1)) else 0) = if k < n then c k else 0
  congr 1; /-> ⊢ (2 * ↑k + 1) * c k * (1 / (2 * ↑k + 1)) = c k -/ field_simp

lemma J_ser (hab : a < b) (n : ℕ) (c : ℕ → ℝ) (hf : Continuous f) :
    J a b (fun x => f x * ser a b n c x) = ∑ k ∈ range n, wt a b k * (c k * mom a b k f) := by
  have h0 := (sub_pos.2 hab).ne'
  --> h0 : b - a ≠ 0
  simp only [ser, mul_sum]
  --> ⊢ (J a b fun x => ∑ i ∈ range n, f x * ((2 * ↑i + 1) * c i * L a b i x)) = …
  rw [J_sum (by fun_prop)]
  --> ⊢ (∑ k ∈ range n, J a b fun x => f x * ((2 * ↑k + 1) * c k * L a b k x)) = …
  refine sum_congr rfl fun k _ => ?_
  --> k : ℕ;  x✝ : k ∈ range n
  --> ⊢ (J a b fun x => f x * ((2 * ↑k + 1) * c k * L a b k x)) = wt a b k * (c k * mom a b k f)
  simp only [mul_left_comm (f _), J_mul, mom, wt]; /-> ⊢ ((2 * ↑k + 1) * c k * J a b fun x => f x * L a b k x) = (b - a) * (2 * ↑k + 1) * (c k * ((J a b fun x => f x * L a b k x) / (b - a))) -/ field_simp

lemma J_dist (hab : a < b) (n : ℕ) (c : ℕ → ℝ) (hf : Continuous f) :
    J a b (fun x => (f x - ser a b n c x)^2) = J a b (fun x => f x ^ 2)
      - ∑ k ∈ range n, wt a b k * mom a b k f ^ 2 + ∑ k ∈ range n, wt a b k * (mom a b k f - c k)^2 := by
  rw [J_congr (g := fun x => f x ^ 2 + (ser a b n c x - 2 * f x) * ser a b n c x) (fun x => by ring),
    J_add (by fun_prop) (by fun_prop), J_ser hab _ _ (by fun_prop), sub_add_eq_add_sub, add_sub_assoc, ← sum_sub_distrib]
  --> ⊢ (J a b fun x => f x ^ 2) + ∑ k ∈ range n, wt a b k * (c k * mom a b k fun x => ser a b n c x - 2 * f x) = (J a b fun x => f x ^ 2) + ∑ x ∈ range n, (wt a b x * (mom a b x f - c x) ^ 2 - wt a b x * mom a b x f ^ 2)
  congr 1
  --> ⊢ ∑ k ∈ range n, wt a b k * (c k * mom a b k fun x => ser a b n c x - 2 * f x) = ∑ x ∈ range n, (wt a b x * (mom a b x f - c x) ^ 2 - wt a b x * mom a b x f ^ 2)
  refine sum_congr rfl fun k hk => ?_
  --> k : ℕ;  hk : k ∈ range n  ⊢ … = wt a b k * (mom a b k f - c k) ^ 2 - wt a b k * mom a b k f ^ 2
  rw [mom_sub _ (by fun_prop) (by fun_prop), mom_mul, mom_ser hab, if_pos (mem_range.1 hk)]; /-> ⊢ wt a b k * (c k * (c k - 2 * mom a b k f)) = wt a b k * (mom a b k f - c k) ^ 2 - wt a b k * mom a b k f ^ 2 -/ ring

lemma J_rest (hab : a < b) (n : ℕ) (hf : Continuous f) :
    J a b (fun x => (f x - ser a b n (fun k => mom a b k f) x)^2) =
      J a b (fun x => f x ^ 2) - ∑ k ∈ range n, wt a b k * mom a b k f ^ 2 := by
  simp [J_dist hab n _ hf]

lemma bessel (hab : a < b) (n : ℕ) (hf : Continuous f) :
    ∑ k ∈ range n, wt a b k * mom a b k f ^ 2 ≤ J a b (fun x => f x ^ 2) := by
  rw [← sub_nonneg, ← J_rest hab n hf]; /-> ⊢ 0 ≤ J a b fun x => (f x - ser a b n (fun k => mom a b k f) x) ^ 2 -/ exact J_nonneg hab.le fun _ _ => sq_nonneg _

lemma poly_ser (hab : a < b) (p : Polynomial ℝ) : ∃ n c, ∀ m ≥ n, ∀ x, p.eval x = ser a b m c x := by
  let S := Submodule.span ℝ (Set.range (L a b))
  have hL (k) : L a b k ∈ S := Submodule.subset_span ⟨k, rfl⟩
  have hx (f : ℝ → ℝ) (hf : f ∈ S) : (fun x => x) * f ∈ S := by
    induction hf using Submodule.span_induction with
    | mem f h =>
      --> h : f ∈ Set.range (L a b)
      obtain ⟨k, rfl⟩ := h
      --> k : ℕ  ⊢ (fun x => x) * L a b k ∈ S
      convert S.add_mem (S.smul_mem ((a+b)/2) (hL k)) (S.smul_mem ((b-a)/2/(2*k+1))
        (S.add_mem (S.smul_mem ((k:ℝ)+1) (hL (k+1))) (S.smul_mem (k:ℝ) (hL (k-1))))) using 1
      --> ⊢ (fun x => x) * L a b k = ((a + b) / 2) • L a b k + ((b - a) / 2 / (2 * ↑k + 1)) • ((↑k + 1) • L a b (k + 1) + ↑k • L a b (k - 1))
      exact funext (L_three hab k)
    --> ⊢ (fun x => x) * 0 ∈ S
    | zero => simp
    --> g : ℝ → ℝ;  hx✝ : f ∈ Submodule.span ℝ (Set.range (L a b))
    --> hy✝ : g ∈ Submodule.span ℝ (Set.range (L a b));  h1 : (fun x => x) * f ∈ S;  h2 : (fun x => x) * g ∈ S
    --> ⊢ (fun x => x) * (f + g) ∈ S
    | add f g _ _ h1 h2 => rw [mul_add]; /-> ⊢ (fun x => x) * f + (fun x => x) * g ∈ S -/ exact S.add_mem h1 h2
    --> c : ℝ;  hx✝ : f ∈ Submodule.span ℝ (Set.range (L a b));  h : (fun x => x) * f ∈ S
    --> ⊢ (fun x => x) * c • f ∈ S
    | smul c f _ h => rw [mul_smul_comm]; /-> ⊢ c • ((fun x => x) * f) ∈ S -/ exact S.smul_mem c h
  have hp : (fun x => p.eval x) ∈ S := by
    induction p using Polynomial.induction_on with
    --> c : ℝ  ⊢ (fun x => Polynomial.eval x (Polynomial.C c)) ∈ S
    | C c => convert S.smul_mem c (hL 0) using 1; funext x; /-> x : ℝ  ⊢ Polynomial.eval x (Polynomial.C c) = (c • L a b 0) x -/ simp [L, P]
    --> q : Polynomial ℝ;  h1 : (fun x => Polynomial.eval x p) ∈ S;  h2 : (fun x => Polynomial.eval x q) ∈ S
    --> ⊢ (fun x => Polynomial.eval x (p + q)) ∈ S
    | add p q h1 h2 => convert S.add_mem h1 h2 using 1; funext x; /-> x : ℝ  ⊢ Polynomial.eval x (p + q) = ((fun x => Polynomial.eval x p) + fun x => Polynomial.eval x q) x -/ simp
    --> n : ℕ;  c : ℝ;  h : (fun x => Polynomial.eval x (Polynomial.C c * Polynomial.X ^ n)) ∈ S
    --> ⊢ (fun x => Polynomial.eval x (Polynomial.C c * Polynomial.X ^ (n + 1))) ∈ S
    | monomial n c h => convert hx _ h using 1; funext x; simp; /-> x : ℝ  ⊢ c * x ^ (n + 1) = x * (c * x ^ n) -/ ring
  suffices ∀ f ∈ S, ∃ n c, ∀ m ≥ n, ∀ x, f x = ser a b m c x from this _ hp
  --> ⊢ ∀ f ∈ S, ∃ n c, ∀ m ≥ n, ∀ (x : ℝ), f x = ser a b m c x
  intro f hf
  --> f : ℝ → ℝ;  hf : f ∈ S
  induction hf using Submodule.span_induction with
  | mem f h =>
    --> h : f ∈ Set.range (L a b)
    obtain ⟨k, rfl⟩ := h
    --> k : ℕ  ⊢ ∃ n c, ∀ m ≥ n, ∀ (x : ℝ), L a b k x = ser a b m c x
    refine ⟨k+1, fun j => if j = k then 1/(2*(k:ℝ)+1) else 0, fun m hm x => ?_⟩
    --> m : ℕ;  hm : m ≥ k + 1;  x : ℝ
    --> ⊢ L a b k x = ser a b m (fun j => if j = k then 1 / (2 * ↑k + 1) else 0) x
    simp only [ser, mul_ite, ite_mul, mul_zero, zero_mul, sum_ite_eq', mem_range]
    --> ⊢ L a b k x = if k < m then (2 * ↑k + 1) * (1 / (2 * ↑k + 1)) * L a b k x else 0
    rw [if_pos (by omega)]; /-> ⊢ L a b k x = (2 * ↑k + 1) * (1 / (2 * ↑k + 1)) * L a b k x -/ field_simp
  --> ⊢ ∃ n c, ∀ m ≥ n, ∀ (x : ℝ), 0 x = ser a b m c x
  | zero => exact ⟨0, 0, by simp [ser]⟩
  | add f g _ _ h1 h2 =>
    --> g : ℝ → ℝ;  hx✝ : f ∈ Submodule.span ℝ (Set.range (L a b))
    --> hy✝ : g ∈ Submodule.span ℝ (Set.range (L a b));  h1 : ∃ n c, ∀ m ≥ n, ∀ (x : ℝ), f x = ser a b m c x
    --> h2 : ∃ n c, ∀ m ≥ n, ∀ (x : ℝ), g x = ser a b m c x
    --> ⊢ ∃ n c, ∀ m ≥ n, ∀ (x : ℝ), (f + g) x = ser a b m c x
    obtain ⟨n, c, h1⟩ := h1; obtain ⟨n', c', h2⟩ := h2
    --> n : ℕ;  c : ℕ → ℝ;  h1 : ∀ m ≥ n, ∀ (x : ℝ), f x = ser a b m c x;  n' : ℕ;  c' : ℕ → ℝ
    --> h2 : ∀ m ≥ n', ∀ (x : ℝ), g x = ser a b m c' x
    refine ⟨n+n', c+c', fun m hm x => ?_⟩
    --> m : ℕ;  hm : m ≥ n + n';  x : ℝ  ⊢ (f + g) x = ser a b m (c + c') x
    simp only [Pi.add_apply, h1 m (by omega), h2 m (by omega), ser, ← sum_add_distrib]
    --> ⊢ ∑ x_1 ∈ range m, ((2 * ↑x_1 + 1) * c x_1 * L a b x_1 x + (2 * ↑x_1 + 1) * c' x_1 * L a b x_1 x) = ∑ x_1 ∈ range m, (2 * ↑x_1 + 1) * (c x_1 + c' x_1) * L a b x_1 x
    exact sum_congr rfl fun _ _ => by ring
  | smul r f _ h =>
    --> r : ℝ;  hx✝ : f ∈ Submodule.span ℝ (Set.range (L a b))
    --> h : ∃ n c, ∀ m ≥ n, ∀ (x : ℝ), f x = ser a b m c x
    --> ⊢ ∃ n c, ∀ m ≥ n, ∀ (x : ℝ), (r • f) x = ser a b m c x
    obtain ⟨n, c, h⟩ := h
    --> n : ℕ;  c : ℕ → ℝ;  h : ∀ m ≥ n, ∀ (x : ℝ), f x = ser a b m c x
    refine ⟨n, r • c, fun m hm x => ?_⟩
    --> m : ℕ;  hm : m ≥ n;  x : ℝ  ⊢ (r • f) x = ser a b m (r • c) x
    simp only [Pi.smul_apply, h m hm, ser, smul_eq_mul, mul_sum]
    --> ⊢ ∑ i ∈ range m, r * ((2 * ↑i + 1) * c i * L a b i x) = ∑ x_1 ∈ range m, (2 * ↑x_1 + 1) * (r * c x_1) * L a b x_1 x
    exact sum_congr rfl fun _ _ => by ring

/-- Completeness of the Legendre polynomials. -/
lemma complete (hab : a < b) (hf : Continuous f) (N : ℕ) {ε : ℝ} (hε : 0 < ε) :
    ∃ n ≥ N, J a b (fun x => f x ^ 2) ≤ ∑ k ∈ range n, wt a b k * mom a b k f ^ 2 + ε := by
  have h0 := sub_pos.2 hab
  --> h0 : 0 < b - a
  obtain ⟨p, hp⟩ := exists_polynomial_near_of_continuousOn a b f hf.continuousOn (√(ε/(b-a))) (by positivity)
  --> p : Polynomial ℝ;  hp : ∀ x ∈ Set.Icc a b, |Polynomial.eval x p - f x| < √(ε / (b - a))
  obtain ⟨n, c, h⟩ := poly_ser hab p
  --> n : ℕ;  c : ℕ → ℝ;  h : ∀ m ≥ n, ∀ (x : ℝ), Polynomial.eval x p = ser a b m c x
  refine ⟨n+N, by omega, ?_⟩
  --> ⊢ (J a b fun x => f x ^ 2) ≤ ∑ k ∈ range (n + N), wt a b k * mom a b k f ^ 2 + ε
  have h1 : J a b (fun x => (f x - ser a b (n+N) c x)^2) ≤ J a b (fun _ => ε/(b-a)) :=
    J_mono hab.le (by fun_prop) (by fun_prop) fun x hx => by
      --> x : ℝ;  hx : x ∈ Set.Icc a b  ⊢ (f x - ser a b (n + N) c x) ^ 2 ≤ ε / (b - a)
      rw [← h _ (by omega), ← sq_abs, abs_sub_comm]
      --> ⊢ |Polynomial.eval x p - f x| ^ 2 ≤ ε / (b - a)
      exact ((Real.lt_sqrt (abs_nonneg _)).1 (hp x hx)).le
  --> h1 : (J a b fun x => (f x - ser a b (n + N) c x) ^ 2) ≤ J a b fun x => ε / (b - a)
  have h2 : J a b (fun _ => ε/(b-a)) = ε := by simp [J]; /-> ⊢ (b - a) * ε / (b - a) = ε -/ field_simp
  --> h2 : (J a b fun x => ε / (b - a)) = ε
  rw [J_dist hab _ _ hf, h2] at h1
  --> h1 : (J a b fun x => f x ^ 2) - ∑ k ∈ range (n + N), wt a b k * mom a b k f ^ 2 + ∑ k ∈ range (n + N), wt a b k * (mom a b k f - c k) ^ 2 ≤ ε
  have : 0 ≤ ∑ k ∈ range (n+N), wt a b k * (mom a b k f - c k)^2 :=
    sum_nonneg fun k _ => mul_nonneg (wt_pos hab k).le (sq_nonneg _)
  linarith

lemma parseval (hab : a < b) (hf : Continuous f) (hg : Continuous g) (n : ℕ)
    (h1 : ∀ k ≥ n, mom a b k f = 0) (h2 : ∀ k ≥ n, mom a b k g = 0) :
    J a b (fun x => f x * g x) = ∑ k ∈ range n, wt a b k * (mom a b k f * mom a b k g) := by
  have key (f : ℝ → ℝ) (hf : Continuous f) (h : ∀ k ≥ n, mom a b k f = 0) :
      J a b (fun x => f x ^ 2) = ∑ k ∈ range n, wt a b k * mom a b k f ^ 2 := by
    refine le_antisymm (le_of_forall_pos_le_add fun ε hε => ?_) (bessel hab n hf)
    --> ε : ℝ;  hε : 0 < ε  ⊢ (J a b fun x => f x ^ 2) ≤ ∑ k ∈ range n, wt a b k * mom a b k f ^ 2 + ε
    obtain ⟨m, hm, h3⟩ := complete hab hf n hε
    --> m : ℕ;  hm : m ≥ n;  h3 : (J a b fun x => f x ^ 2) ≤ ∑ k ∈ range m, wt a b k * mom a b k f ^ 2 + ε
    rwa [← sum_subset (range_mono hm) (fun k _ hk => by simp [h k (by simpa using hk)])] at h3
  rw [J_congr (g := fun x => 1/2 * ((f x + g x)^2 - f x ^ 2 - g x ^ 2)) (fun x => by ring)]
  --> ⊢ (J a b fun x => 1 / 2 * ((f x + g x) ^ 2 - f x ^ 2 - g x ^ 2)) = …
  simp (disch := fun_prop) only [J_mul, J_sub]
  --> ⊢ 1 / 2 * (((J a b fun x => (f x + g x) ^ 2) - J a b fun x => f x ^ 2) - J a b fun x => g x ^ 2) = …
  rw [key f hf h1, key g hg h2, key (fun x => f x + g x) (by fun_prop)
    (fun k hk => by rw [mom_add k hf hg, h1 k hk, h2 k hk, add_zero])]
  --> ⊢ 1 / 2 * (∑ k ∈ range n, wt a b k * (mom a b k fun x => f x + g x) ^ 2 - ∑ k ∈ range n, wt a b k * mom a b k f ^ 2 - ∑ k ∈ range n, wt a b k * mom a b k g ^ 2) = …
  simp only [← sum_sub_distrib, mul_sum, mom_add _ hf hg]
  --> ⊢ ∑ i ∈ range n, 1 / 2 * (wt a b i * (mom a b i f + mom a b i g) ^ 2 - wt a b i * mom a b i f ^ 2 - wt a b i * mom a b i g ^ 2) = …
  exact sum_congr rfl fun _ _ => by ring

def stiff (p : ℕ) (Λ h : ℝ) (k : ℕ) : ℝ := (2*k+1)/h - (if k+1 < p then 0 else Λ*h/(4*k+6))

/-- A Poincaré inequality for the part of `f` above its first `p` moments. -/
lemma line_ineq (hab : a < b) (hf : ∀ x, HasDerivAt f (f' x) x) (hf' : Continuous f') {p : ℕ} (hp : 1 ≤ p)
    {Λ : ℝ} (hΛ : 0 ≤ Λ) (hs : Λ * (b-a)^2 ≤ (2*p+1)^2) :
    ∑ k ∈ range (p+1), stiff p Λ (b-a) k * ((b-a) * mom a b k f')^2 +
      Λ * (J a b (fun x => f x ^ 2) - ∑ k ∈ range p, wt a b k * mom a b k f ^ 2) ≤ J a b (fun x => f' x ^ 2) := by
  have h0 := sub_pos.2 hab
  --> h0 : 0 < b - a
  obtain ⟨p, rfl⟩ := Nat.exists_eq_add_of_le' hp
  --> hp : 1 ≤ p + 1;  hs : Λ * (b - a) ^ 2 ≤ (2 * ↑(p + 1) + 1) ^ 2
  --> ⊢ ∑ k ∈ range (p + 1 + 1), stiff (p + 1) Λ (b - a) k * ((b - a) * mom a b k f') ^ 2 + Λ * ((J a b fun x => f x ^ 2) - ∑ k ∈ range (p + 1), wt a b k * mom a b k f ^ 2) ≤ J a b fun x => f' x ^ 2
  have hr := (mom_deriv hab hf hf').2.2
  --> hr : ∀ (k : ℕ), (b - a) * mom a b (k + 2) f' = (b - a) * mom a b k f' - 2 * (2 * ↑k + 3) * mom a b (k + 1) f
  let e (k : ℕ) := Λ*(b-a)/(4*k+6) * ((b-a) * mom a b k f')^2
  let d (k : ℕ) := wt a b k * mom a b k f' ^ 2
  let m (k : ℕ) := wt a b k * mom a b k f ^ 2
  have he (k) : 0 ≤ e k := by positivity
  let F (q : ℕ) := ∑ k ∈ range (q+2), d k - e q - e (q+1) - Λ * ∑ k ∈ range (q+1), m k
  have hF (q) (hq : p ≤ q) : F p ≤ F q := by
    induction q, hq using Nat.le_induction with
    --> ⊢ F p ≤ F p
    | base => rfl
    | succ q hq ih =>
      --> ih : F p ≤ F q  ⊢ F p ≤ F (q + 1)
      refine ih.trans ?_
      --> ⊢ F q ≤ F (q + 1)
      simp only [F, sum_range_succ _ (q+2), sum_range_succ m (q+1)]
      --> ⊢ ∑ k ∈ range (q + 2), d k - e q - e (q + 1) - Λ * ∑ k ∈ range (q + 1), m k ≤ ∑ k ∈ range (q + 2), d k + d (q + 2) - e (q + 1) - e (q + 1 + 1) - Λ * (∑ k ∈ range (q + 1), m k + m (q + 1))
      have hq' : (p:ℝ) ≤ q := by exact_mod_cast hq
      have h1 : Λ * m (q+1) = Λ*(b-a)/(4*q+6) * (((b-a) * mom a b (q+2) f' - (b-a) * mom a b q f')^2 / 2) := by
        rw [hr]; simp only [m, wt]; push_cast; field_simp; /-> ⊢ Λ * 2 * (2 * (↑q + 1) + 1) * mom a b (q + 1) f ^ 2 * (↑q * 4 + 6) = Λ * ((b - a) * mom a b q f' - 2 * mom a b (q + 1) f * (2 * ↑q + 3) - (b - a) * mom a b q f') ^ 2 -/ ring
      have h2 : 0 ≤ Λ*(b-a)/(4*q+6) * (((b-a) * mom a b (q+2) f' + (b-a) * mom a b q f')^2 / 2) := by positivity
      have h3 : e (q+2) ≤ Λ*(b-a)/(4*q+6) * ((b-a) * mom a b (q+2) f')^2 := by
        simp only [e]; gcongr; /-> ⊢ q ≤ q + 2 -/ omega
      have h4 : Λ*(b-a)^2/(2*q+3) ≤ 2*q+5 := by
        rw [div_le_iff₀ (by positivity)]; push_cast at hs; /-> hs : Λ * (b - a) ^ 2 ≤ (2 * (↑p + 1) + 1) ^ 2  ⊢ Λ * (b - a) ^ 2 ≤ (2 * ↑q + 5) * (2 * ↑q + 3) -/ nlinarith [p.cast_nonneg (α := ℝ)]
      have h5 : 2 * (Λ*(b-a)/(4*q+6) * ((b-a) * mom a b (q+2) f')^2) ≤ d (q+2) := by
        calc _ = Λ*(b-a)^2/(2*q+3) * ((b-a) * mom a b (q+2) f' ^ 2) := by field_simp; /-> ⊢ 2 * Λ * mom a b (q + 2) f' ^ 2 * (2 * ↑q + 3) = Λ * (4 * ↑q + 6) * mom a b (q + 2) f' ^ 2 -/ ring
          _ ≤ (2*q+5) * ((b-a) * mom a b (q+2) f' ^ 2) := by gcongr
          _ = _ := by simp only [d, wt]; push_cast; /-> ⊢ (2 * ↑q + 5) * ((b - a) * mom a b (q + 2) f' ^ 2) = (b - a) * (2 * (↑q + 2) + 1) * mom a b (q + 2) f' ^ 2 -/ ring
      have h6 : e q = Λ*(b-a)/(4*q+6) * ((b-a) * mom a b q f')^2 := rfl
      linarith
  have h1 : ∑ k ∈ range (p+1+1), stiff (p+1) Λ (b-a) k * ((b-a) * mom a b k f')^2
      = ∑ k ∈ range (p+2), d k - e p - e (p+1) := by
    have this (k : ℕ) : stiff (p+1) Λ (b-a) k * ((b-a) * mom a b k f')^2 = d k - if k < p then 0 else e k := by
      simp only [stiff, d, e, wt, add_lt_add_iff_right]; split_ifs <;> field_simp; /-> h✝ : k < p  ⊢ (b - a) * (2 * ↑k + 1 - (b - a) * 0) * mom a b k f' ^ 2 = (2 * ↑k + 1) * (b - a) * mom a b k f' ^ 2 - 0 -/ ring
    simp only [this, sum_sub_distrib]
    --> ⊢ (∑ x ∈ range (p + 1 + 1), d x - ∑ x ∈ range (p + 1 + 1), if x < p then 0 else e x) = ∑ x ∈ range (p + 2), d x - e p - e (p + 1)
    rw [sub_sub]; congr 1
    --> ⊢ (∑ x ∈ range (p + 1 + 1), if x < p then 0 else e x) = e p + e (p + 1)
    rw [sum_range_succ, sum_range_succ, sum_eq_zero fun k hk => if_pos (mem_range.1 hk)]; /-> ⊢ ((0 + if p < p then 0 else e p) + if p + 1 < p then 0 else e (p + 1)) = e p + e (p + 1) -/ simp
  rw [h1]
  --> ⊢ ∑ k ∈ range (p + 2), d k - e p - e (p + 1) + … ≤ J a b fun x => f' x ^ 2
  refine le_of_forall_pos_le_add fun ε hε => ?_
  --> ε : ℝ;  hε : 0 < ε  ⊢ … ≤ (J a b fun x => f' x ^ 2) + ε
  obtain ⟨n, hn, h⟩ := complete hab (cont_of_deriv hf) (p+1) (show 0 < ε/(Λ+1) by positivity)
  --> n : ℕ;  hn : n ≥ p + 1
  --> h : (J a b fun x => f x ^ 2) ≤ ∑ k ∈ range n, wt a b k * mom a b k f ^ 2 + ε / (Λ + 1)
  obtain ⟨q, rfl⟩ := Nat.exists_eq_add_of_le' (show 1 ≤ n by omega)
  --> q : ℕ;  hn : q + 1 ≥ p + 1
  --> h : (J a b fun x => f x ^ 2) ≤ ∑ k ∈ range (q + 1), wt a b k * mom a b k f ^ 2 + ε / (Λ + 1)
  have h2 := hF q (by omega)
  --> h2 : F p ≤ F q
  have h3 : ∑ k ∈ range (q+2), d k ≤ _ := bessel hab (q+2) hf'
  --> h3 : ∑ k ∈ range (q + 2), d k ≤ J a b fun x => f' x ^ 2
  have h4 : Λ * (ε/(Λ+1)) ≤ ε := by rw [← mul_div_assoc, div_le_iff₀ (by positivity)]; /-> ⊢ Λ * ε ≤ ε * (Λ + 1) -/ linarith
  have h5 := mul_le_mul_of_nonneg_left h hΛ
  --> h5 : (Λ * J a b fun x => f x ^ 2) ≤ Λ * (∑ k ∈ range (q + 1), wt a b k * mom a b k f ^ 2 + ε / (Λ + 1))
  simp only [F, m] at h2
  --> h2 : ∑ k ∈ range (p + 2), d k - e p - e (p + 1) - Λ * ∑ x ∈ range (p + 1), wt a b x * mom a b x f ^ 2 ≤ ∑ k ∈ range (q + 2), d k - e q - e (q + 1) - Λ * ∑ x ∈ range (q + 1), wt a b x * mom a b x f ^ 2
  linarith [he q, he (q+1)]

lemma stiff_nonneg {p : ℕ} {Λ h : ℝ} (h0 : 0 < h) (hp : 2 ≤ p) (hs : Λ * h^2 ≤ (2*p+1)^2) (k : ℕ) :
    0 ≤ stiff p Λ h k := by
  unfold stiff; split_ifs with hk
  --> hk : k + 1 < p  ⊢ 0 ≤ (2 * ↑k + 1) / h - 0
  · rw [sub_zero]; /-> ⊢ 0 ≤ (2 * ↑k + 1) / h -/ positivity
  --> hk : ¬k + 1 < p  ⊢ 0 ≤ (2 * ↑k + 1) / h - Λ * h / (4 * ↑k + 6)
  · have h1 : (p:ℝ) ≤ k + 1 := by exact_mod_cast not_lt.1 hk
    have h2 : (2:ℝ) ≤ p := by exact_mod_cast hp
    rw [sub_nonneg, div_le_div_iff₀ (by positivity) h0]; /-> ⊢ Λ * h * h ≤ (2 * ↑k + 1) * (4 * ↑k + 6) -/ nlinarith

end YM
end

/-! ## A lower bound for the energy on a rectangle, in terms of finitely many moments -/
noncomputable section
namespace YM
open Finset

abbrev Cont2 (F : ℝ → ℝ → ℝ) : Prop := Continuous fun p : ℝ × ℝ => F p.1 p.2

structure C1 (ψ ψx ψy : ℝ → ℝ → ℝ) : Prop where
  c : Continuous fun p : ℝ × ℝ => ψ p.1 p.2
  cx : Continuous fun p : ℝ × ℝ => ψx p.1 p.2
  cy : Continuous fun p : ℝ × ℝ => ψy p.1 p.2
  dx : ∀ y x, HasDerivAt (fun x => ψ x y) (ψx x y) x
  dy : ∀ x y, HasDerivAt (fun y => ψ x y) (ψy x y) y

variable {a b c d s Λ : ℝ} {F G ψ ψx ψy : ℝ → ℝ → ℝ}

lemma C1.swap (h : C1 ψ ψx ψy) : C1 (fun x y => ψ y x) (fun x y => ψy y x) (fun x y => ψx y x) :=
  ⟨h.c.comp continuous_swap, h.cy.comp continuous_swap, h.cx.comp continuous_swap, h.dy, h.dx⟩

def J2 (a b c d : ℝ) (F : ℝ → ℝ → ℝ) : ℝ := J c d fun y => J a b fun x => F x y
def mom2 (a b c d : ℝ) (k l : ℕ) (F : ℝ → ℝ → ℝ) : ℝ := mom c d l fun y => mom a b k fun x => F x y

lemma J2_swap (hab : a ≤ b) (hcd : c ≤ d) (h : Continuous fun p : ℝ × ℝ => F p.1 p.2) :
    J2 a b c d F = J2 c d a b fun x y => F y x := by
  simp only [J2, J, intervalIntegral.integral_of_le hab, intervalIntegral.integral_of_le hcd]
  --> ⊢ ∫ (x : ℝ) in Set.Ioc c d, ∫ (x_1 : ℝ) in Set.Ioc a b, F x_1 x ∂volume ∂volume = ∫ (x : ℝ) in Set.Ioc a b, ∫ (x_1 : ℝ) in Set.Ioc c d, F x x_1 ∂volume ∂volume
  refine (MeasureTheory.integral_integral_swap ?_).symm
  --> ⊢ Integrable (Function.uncurry F) ((volume.restrict (Set.Ioc a b)).prod (volume.restrict (Set.Ioc c d)))
  rw [MeasureTheory.Measure.prod_restrict]
  --> ⊢ Integrable (Function.uncurry F) ((volume.prod volume).restrict (Set.Ioc a b ×ˢ Set.Ioc c d))
  exact (h.continuousOn.integrableOn_compact (isCompact_Icc.prod isCompact_Icc)).mono_set
    (Set.prod_mono Set.Ioc_subset_Icc_self Set.Ioc_subset_Icc_self)

lemma mom2_swap (hab : a < b) (hcd : c < d) (h : Continuous fun p : ℝ × ℝ => F p.1 p.2) (k l : ℕ) :
    mom2 c d a b l k (fun x y => F y x) = mom2 a b c d k l F := by
  have e (a b c d : ℝ) (k l : ℕ) (F : ℝ → ℝ → ℝ) : mom2 a b c d k l F =
      J2 a b c d (fun x y => F x y * L a b k x * L c d l y) / (b-a) / (d-c) := by
    simp only [mom2, mom, J2, J, intervalIntegral.integral_mul_const, div_mul_eq_mul_div, intervalIntegral.integral_div]
  rw [e, e, J2_swap hab.le hcd.le (by fun_prop), div_right_comm]
  --> ⊢ (J2 c d a b fun x y => F y x * L c d l x * L a b k y) / (b - a) / (d - c) = (J2 c d a b fun x y => F y x * L a b k y * L c d l x) / (b - a) / (d - c)
  simp only [mul_right_comm _ (L c d l _)]

lemma J2_add (h : Continuous fun p : ℝ × ℝ => F p.1 p.2) (h' : Continuous fun p : ℝ × ℝ => G p.1 p.2) :
    J2 a b c d (fun x y => F x y + G x y) = J2 a b c d F + J2 a b c d G := by
  unfold J2
  --> ⊢ (J c d fun y => J a b fun x => (fun x y => F x y + G x y) x y) = (J c d fun y => J a b fun x => F x y) + J c d fun y => J a b fun x => G x y
  rw [← J_add (by fun_prop) (by fun_prop)]
  --> ⊢ … = J c d fun x => (J a b fun x_1 => F x_1 x) + J a b fun x_1 => G x_1 x
  exact J_congr fun y => J_add (by fun_prop) (by fun_prop)
lemma J2_mul (r : ℝ) : J2 a b c d (fun x y => r * F x y) = r * J2 a b c d F := by simp only [J2, J_mul]
lemma J2_mono (hab : a ≤ b) (hcd : c ≤ d) (h : Continuous fun p : ℝ × ℝ => F p.1 p.2)
    (h' : Continuous fun p : ℝ × ℝ => G p.1 p.2) (hle : ∀ x y, F x y ≤ G x y) : J2 a b c d F ≤ J2 a b c d G :=
  J_mono hcd (by fun_prop) (by fun_prop) fun y _ => J_mono hab (by fun_prop) (by fun_prop) fun x _ => hle x y

lemma bessel_x (hab : a < b) (hcd : c < d) (h : Continuous fun p : ℝ × ℝ => F p.1 p.2) (n : ℕ) :
    ∑ k ∈ range n, wt a b k * J c d (fun y => (mom a b k fun x => F x y)^2) ≤ J2 a b c d fun x y => F x y ^ 2 := by
  simp only [← J_mul]
  --> ⊢ (∑ x ∈ range n, J c d fun x_1 => wt a b x * (mom a b x fun x => F x x_1) ^ 2) ≤ J2 a b c d fun x y => F x y ^ 2
  rw [← J_sum (by fun_prop)]
  --> ⊢ (J c d fun x => ∑ k ∈ range n, wt a b k * (mom a b k fun x_1 => F x_1 x) ^ 2) ≤ J2 a b c d fun x y => F x y ^ 2
  exact J_mono hcd.le (by fun_prop) (by fun_prop) fun y _ => bessel hab n (by fun_prop)

def sq2 (a b c d : ℝ) (n m : ℕ) (F : ℝ → ℝ → ℝ) : ℝ :=
  ∑ k ∈ range n, ∑ l ∈ range m, wt a b k * (wt c d l * mom2 a b c d k l F ^ 2)

lemma bessel2 (hab : a < b) (hcd : c < d) (F : ℝ → ℝ → ℝ) (h : Continuous fun p : ℝ × ℝ => F p.1 p.2) (n m : ℕ) :
    sq2 a b c d n m F ≤ J2 a b c d fun x y => F x y ^ 2 := by
  refine le_trans (sum_le_sum fun k _ => ?_) (bessel_x hab hcd h n)
  --> k : ℕ;  x✝ : k ∈ range n
  --> ⊢ ∑ l ∈ range m, wt a b k * (wt c d l * mom2 a b c d k l F ^ 2) ≤ wt a b k * J c d fun y => (mom a b k fun x => F x y) ^ 2
  rw [← mul_sum]
  --> ⊢ wt a b k * ∑ i ∈ range m, wt c d i * mom2 a b c d k i F ^ 2 ≤ …
  exact mul_le_mul_of_nonneg_left (bessel hcd m (by fun_prop)) (wt_pos hab k).le

lemma two_proj (hab : a < b) (hcd : c < d) (h : Continuous fun p : ℝ × ℝ => F p.1 p.2) (n : ℕ) :
    ∑ k ∈ range n, wt a b k * J c d (fun y => (mom a b k fun x => F x y)^2) +
    ∑ k ∈ range n, wt c d k * J a b (fun x => (mom c d k fun y => F x y)^2) ≤
      (J2 a b c d fun x y => F x y ^ 2) + sq2 a b c d n n F := by
  have hR : Continuous fun p : ℝ × ℝ => F p.1 p.2 - ser c d n (fun l => mom c d l fun y => F p.1 y) p.2 := by
    unfold ser; /-> ⊢ Continuous fun p => F p.1 p.2 - ∑ k ∈ range n, (2 * ↑k + 1) * … k * L c d k p.2 -/ fun_prop
  have h1 := bessel_x (F := fun x y => F x y - ser c d n (fun l => mom c d l fun y => F x y) y) hab hcd hR n
  --> h1 : (∑ k ∈ range n, wt a b k * J c d fun y => (mom a b k fun x => F x y - ser c d n (fun l => mom c d l fun y => F x y) y) ^ 2) ≤ J2 a b c d fun x y => (F x y - ser c d n (fun l => mom c d l fun y => F x y) y) ^ 2
  have e1 (k : ℕ) (y : ℝ) : (mom a b k fun x => F x y - ser c d n (fun l => mom c d l fun y => F x y) y) =
      (mom a b k fun x => F x y) - ser c d n (fun l => mom2 a b c d k l F) y := by
    unfold ser
    --> ⊢ (mom a b k fun x => F x y - ∑ k ∈ range n, (2 * ↑k + 1) * (fun l => mom c d l fun y => F x y) k * L c d k y) = (mom a b k fun x => F x y) - ∑ k_1 ∈ range n, (2 * ↑k_1 + 1) * (fun l => mom2 a b c d k l F) k_1 * L c d k_1 y
    rw [mom_sub _ (by fun_prop) (by fun_prop), mom_sum _ (by fun_prop)]
    --> ⊢ ((mom a b k fun x => F x y) - ∑ j ∈ range n, mom a b k fun x => (2 * ↑j + 1) * (fun l => mom c d l fun y => F x y) j * L c d j y) = …
    simp only [mul_right_comm _ _ (L c d _ y), mom_mul, ← mom2_swap hab hcd h]; /-> ⊢ ((mom a b k fun x => F x y) - ∑ x ∈ range n, (2 * ↑x + 1) * L c d x y * mom a b k fun x_1 => mom c d x fun y => F x_1 y) = (mom a b k fun x => F x y) - ∑ x ∈ range n, (2 * ↑x + 1) * L c d x y * mom2 c d a b x k fun x y => F y x -/ rfl
  have e2 (k : ℕ) := J_rest (f := fun y => mom a b k fun x => F x y) hcd n (by fun_prop)
  --> e2 : ∀ (k : ℕ), (J c d fun x => ((mom a b k fun x_1 => F x_1 x) - ser c d n (fun k_1 => mom c d k_1 fun y => mom a b k fun x => F x y) x) ^ 2) = (J c d fun x => (mom a b k fun x_1 => F x_1 x) ^ 2) - ∑ k_1 ∈ range n, wt c d k_1 * (mom c d k_1 fun y => mom a b k fun x => F x y) ^ 2
  have e3 (x : ℝ) := J_rest (f := fun y => F x y) hcd n (by fun_prop)
  --> e3 : ∀ (x : ℝ), (J c d fun x_1 => (F x x_1 - ser c d n (fun k => mom c d k fun y => F x y) x_1) ^ 2) = (J c d fun x_1 => F x x_1 ^ 2) - ∑ k ∈ range n, wt c d k * (mom c d k fun y => F x y) ^ 2
  rw [J2_swap hab.le hcd.le (hR.pow 2)] at h1
  --> h1 : … ≤ J2 c d a b fun x y => (F y x - ser c d n (fun l => mom c d l fun y_1 => F y y_1) x) ^ 2
  rw [J2_swap hab.le hcd.le (by fun_prop)]
  --> ⊢ … ≤ (J2 c d a b fun x y => F y x ^ 2) + sq2 a b c d n n F
  simp only [e1, mom2, e2, J2, e3] at h1
  --> h1 : ∑ x ∈ range n, wt a b x * ((J c d fun x_1 => (mom a b x fun x => F x x_1) ^ 2) - ∑ k ∈ range n, wt c d k * (mom c d k fun y => mom a b x fun x => F x y) ^ 2) ≤ J a b fun y => (J c d fun x => F y x ^ 2) - ∑ k ∈ range n, wt c d k * (mom c d k fun y_1 => F y y_1) ^ 2
  rw [J_sub (by fun_prop) (by fun_prop), J_sum (by fun_prop)] at h1
  --> h1 : … ≤ (J a b fun y => J c d fun x => F y x ^ 2) - ∑ k ∈ range n, J a b fun y => …
  simp only [J_mul, mul_sub, sum_sub_distrib, mul_sum] at h1
  --> h1 : (∑ x ∈ range n, wt a b x * J c d …) - ∑ x ∈ range n, ∑ i ∈ range n, wt a b x * (wt c d i * (mom c d i fun y => mom a b x fun x => F x y) ^ 2) ≤ … - ∑ x ∈ range n, wt c d x * J a b fun x_1 => (mom c d x fun y => F x_1 y) ^ 2
  simp only [J2, sq2, mom2]
  --> ⊢ … ≤ (J a b fun y => J c d fun x => F y x ^ 2) + ∑ k ∈ range n, ∑ l ∈ range n, wt a b k * (wt c d l * (mom c d l fun y => mom a b k fun x => F x y) ^ 2)
  linarith

lemma half_ineq (hab : a < b) (hcd : c < d) (h : C1 ψ ψx ψy) {p : ℕ} (hp : 2 ≤ p) (hΛ : 0 ≤ Λ)
    (hs : Λ * (b-a)^2 ≤ (2*p+1)^2) :
    ∑ k ∈ range (p+1), ∑ l ∈ range p, stiff p Λ (b-a) k * (wt c d l * ((b-a) * mom2 a b c d k l ψx)^2) +
      Λ * ((J2 a b c d fun x y => ψ x y ^ 2) - ∑ k ∈ range p, wt a b k * J c d (fun y => (mom a b k fun x => ψ x y)^2))
      ≤ J2 a b c d fun x y => ψx x y ^ 2 := by
  have c0 := h.c; have cx := h.cx
  --> c0 : Continuous fun p => ψ p.1 p.2;  cx : Continuous fun p => ψx p.1 p.2
  have h1 := J_mono hcd.le (by fun_prop) (by fun_prop) fun y _ =>
    line_ineq (f' := fun x => ψx x y) hab (h.dx y) (by fun_prop) (show 1 ≤ p by omega) hΛ hs
  --> h1 : (J c d fun y => ∑ k ∈ range (p + 1), stiff p Λ (b - a) k * ((b - a) * mom a b k fun x => ψx x y) ^ 2 + Λ * ((J a b fun x => ψ x y ^ 2) - ∑ k ∈ range p, wt a b k * (mom a b k fun x => ψ x y) ^ 2)) ≤ J c d fun y => J a b fun x => ψx x y ^ 2
  refine le_trans ?_ h1
  --> ⊢ … ≤ J c d fun y => ∑ k ∈ range (p + 1), stiff p Λ (b - a) k * ((b - a) * mom a b k fun x => ψx x y) ^ 2 + Λ * ((J a b fun x => ψ x y ^ 2) - ∑ k ∈ range p, wt a b k * (mom a b k fun x => ψ x y) ^ 2)
  rw [J_add (by fun_prop) (by fun_prop), J_mul, J_sub (by fun_prop) (by fun_prop), J_sum (by fun_prop), J_sum (by fun_prop)]
  --> ⊢ … ≤ (∑ k ∈ range (p + 1), J c d fun y => …) + Λ * ((J c d fun y => J a b fun x => ψ x y ^ 2) - ∑ k ∈ range p, J c d fun y => …)
  simp only [J_mul, ← mul_sum]
  --> ⊢ ∑ x ∈ range (p + 1), stiff p Λ (b - a) x * ∑ i ∈ range p, wt c d i * ((b - a) * mom2 a b c d x i ψx) ^ 2 + … ≤ (∑ x ∈ range (p + 1), stiff p Λ (b - a) x * J c d fun x_1 => ((b - a) * mom a b x fun x => ψx x x_1) ^ 2) + Λ * (… - ∑ k ∈ range p, wt a b k * J c d fun y => (mom a b k fun x => ψ x y) ^ 2)
  refine add_le_add (sum_le_sum fun k _ => mul_le_mul_of_nonneg_left ?_ (stiff_nonneg (sub_pos.2 hab) hp hs k)) le_rfl
  --> k : ℕ;  x✝ : k ∈ range (p + 1)
  --> ⊢ ∑ i ∈ range p, wt c d i * ((b - a) * mom2 a b c d k i ψx) ^ 2 ≤ J c d fun x => ((b - a) * mom a b k fun x_1 => ψx x_1 x) ^ 2
  simpa only [mom_mul, mom2] using bessel (f := fun y => (b-a) * mom a b k fun x => ψx x y) hcd p (by fun_prop)

/-- The density of the quadratic form of `H - Λ`. -/
def dens (s Λ : ℝ) (ψ ψx ψy : ℝ → ℝ → ℝ) (x y : ℝ) : ℝ :=
  ψx x y ^ 2 + ψy x y ^ 2 + (x^2 * y^2 + s * (x^2 + y^2) - Λ) * ψ x y ^ 2

lemma C1.dens (h : C1 ψ ψx ψy) (s Λ : ℝ) : Continuous fun p : ℝ × ℝ => dens s Λ ψ ψx ψy p.1 p.2 := by
  obtain ⟨c0, cx, cy, -, -⟩ := h; unfold YM.dens; /-> c0 : Continuous fun p => ψ p.1 p.2;  cx : Continuous fun p => ψx p.1 p.2;  cy : Continuous fun p => ψy p.1 p.2  ⊢ Continuous fun p => ψx p.1 p.2 ^ 2 + ψy p.1 p.2 ^ 2 + (p.1 ^ 2 * p.2 ^ 2 + s * (p.1 ^ 2 + p.2 ^ 2) - Λ) * ψ p.1 p.2 ^ 2 -/ fun_prop

def cellLow (s Λ a b c d : ℝ) (p : ℕ) (ψ ψx ψy : ℝ → ℝ → ℝ) : ℝ :=
  ∑ k ∈ range (p+1), ∑ l ∈ range p, stiff p Λ (b-a) k * (wt c d l * ((b-a) * mom2 a b c d k l ψx)^2) +
  ∑ k ∈ range p, ∑ l ∈ range (p+1), wt a b k * (stiff p Λ (d-c) l * ((d-c) * mom2 a b c d k l ψy)^2) +
  sq2 a b c d (p-1) (p-1) (fun x y => y * (x * ψ x y)) + s * sq2 a b c d (p-1) p (fun x y => x * ψ x y) +
  s * sq2 a b c d p (p-1) (fun x y => y * ψ x y) - Λ * sq2 a b c d p p ψ

lemma cell_ineq (hab : a < b) (hcd : c < d) (h : C1 ψ ψx ψy) {p : ℕ} (hp : 2 ≤ p) (hΛ : 0 ≤ Λ) (s0 : 0 ≤ s)
    (hs : Λ * (b-a)^2 ≤ (2*p+1)^2) (hs' : Λ * (d-c)^2 ≤ (2*p+1)^2) :
    cellLow s Λ a b c d p ψ ψx ψy ≤ J2 a b c d (dens s Λ ψ ψx ψy) := by
  have c0 := h.c; have cx := h.cx; have cy := h.cy
  --> c0 : Continuous fun p => ψ p.1 p.2;  cx : Continuous fun p => ψx p.1 p.2
  --> cy : Continuous fun p => ψy p.1 p.2
  have h1 := half_ineq hab hcd h hp hΛ hs
  --> h1 : ∑ k ∈ range (p + 1), ∑ l ∈ range p, stiff p Λ (b - a) k * (wt c d l * ((b - a) * mom2 a b c d k l ψx) ^ 2) + Λ * ((J2 a b c d fun x y => ψ x y ^ 2) - ∑ k ∈ range p, wt a b k * J c d fun y => (mom a b k fun x => ψ x y) ^ 2) ≤ J2 a b c d fun x y => ψx x y ^ 2
  have h2 := half_ineq hcd hab h.swap hp hΛ hs'
  --> h2 : ∑ k ∈ range (p + 1), ∑ l ∈ range p, stiff p Λ (d - c) k * (wt a b l * ((d - c) * mom2 c d a b k l fun x y => ψy y x) ^ 2) + Λ * ((J2 c d a b fun x y => ψ y x ^ 2) - ∑ k ∈ range p, wt c d k * J a b fun y => (mom c d k fun x => ψ y x) ^ 2) ≤ J2 c d a b fun x y => ψy y x ^ 2
  rw [J2_swap hcd.le hab.le (by fun_prop), J2_swap hcd.le hab.le (by fun_prop), sum_comm] at h2
  --> h2 : ∑ y ∈ range p, ∑ x ∈ range (p + 1), stiff p Λ (d - c) x * (wt a b y * ((d - c) * mom2 c d a b x y fun x y => ψy y x) ^ 2) + Λ * ((J2 a b c d fun x y => ψ x y ^ 2) - …) ≤ J2 a b c d fun x y => ψy x y ^ 2
  simp only [mom2_swap hab hcd cy, mul_left_comm (stiff _ _ _ _) (wt _ _ _)] at h2
  --> h2 : ∑ x ∈ range p, ∑ x_1 ∈ range (p + 1), wt a b x * (stiff p Λ (d - c) x_1 * ((d - c) * mom2 a b c d x x_1 ψy) ^ 2) + … ≤ J2 a b c d fun x y => ψy x y ^ 2
  have h3 := mul_le_mul_of_nonneg_left (two_proj hab hcd c0 p) hΛ
  --> h3 : Λ * ((∑ k ∈ range p, wt a b k * J c d fun y => (mom a b k fun x => ψ x y) ^ 2) + ∑ k ∈ range p, wt c d k * J a b fun x => (mom c d k fun y => ψ x y) ^ 2) ≤ Λ * ((J2 a b c d fun x y => ψ x y ^ 2) + sq2 a b c d p p ψ)
  have h4 := bessel2 hab hcd (fun x y => y * (x * ψ x y)) (by fun_prop) (p-1) (p-1)
  --> h4 : (sq2 a b c d (p - 1) (p - 1) fun x y => y * (x * ψ x y)) ≤ J2 a b c d fun x y => (y * (x * ψ x y)) ^ 2
  have h5 := mul_le_mul_of_nonneg_left (bessel2 hab hcd (fun x y => x * ψ x y) (by fun_prop) (p-1) p) s0
  --> h5 : (s * sq2 a b c d (p - 1) p fun x y => x * ψ x y) ≤ s * J2 a b c d fun x y => (x * ψ x y) ^ 2
  have h6 := mul_le_mul_of_nonneg_left (bessel2 hab hcd (fun x y => y * ψ x y) (by fun_prop) p (p-1)) s0
  --> h6 : (s * sq2 a b c d p (p - 1) fun x y => y * ψ x y) ≤ s * J2 a b c d fun x y => (y * ψ x y) ^ 2
  have e : dens s Λ ψ ψx ψy = fun x y => ψx x y ^ 2 + ψy x y ^ 2 + (y * (x * ψ x y))^2 + s * (x * ψ x y)^2
      + s * (y * ψ x y)^2 + (-Λ) * ψ x y ^ 2 := by funext x y; unfold dens; /-> x y : ℝ  ⊢ ψx x y ^ 2 + ψy x y ^ 2 + (x ^ 2 * y ^ 2 + s * (x ^ 2 + y ^ 2) - Λ) * ψ x y ^ 2 = … -/ ring
  rw [e]
  --> ⊢ cellLow s Λ a b c d p ψ ψx ψy ≤ J2 a b c d fun x y => ψx x y ^ 2 + ψy x y ^ 2 + (y * (x * ψ x y)) ^ 2 + s * (x * ψ x y) ^ 2 + s * (y * ψ x y) ^ 2 + -Λ * ψ x y ^ 2
  simp (disch := fun_prop) only [J2_add, J2_mul, cellLow]
  linarith

/-- The crude count: a state without low moments has high energy. -/
lemma crude_box {R : ℝ} (hR : 0 < R) (h : C1 ψ ψx ψy) {p : ℕ} (hp : 2 ≤ p) (hΛ : 0 ≤ Λ) (s0 : 0 ≤ s)
    (hs : Λ * (R-0)^2 ≤ (2*p+1)^2) (hz : ∀ k < p, ∀ l < p, mom2 0 R 0 R k l ψ = 0) :
    0 ≤ J2 0 R 0 R (dens s Λ ψ ψx ψy) := by
  refine le_trans ?_ (cell_ineq hR hR h hp hΛ s0 hs hs)
  --> ⊢ 0 ≤ cellLow s Λ 0 R 0 R p ψ ψx ψy
  have e : sq2 0 R 0 R p p ψ = 0 :=
    sum_eq_zero fun k hk => sum_eq_zero fun l hl => by simp [hz k (mem_range.1 hk) l (mem_range.1 hl)]
  have h1 := stiff_nonneg (sub_pos.2 hR) hp hs
  --> h1 : ∀ (k : ℕ), 0 ≤ stiff p Λ (R - 0) k
  have h2 (k : ℕ) := (wt_pos hR k).le
  --> h2 : ∀ (k : ℕ), 0 ≤ wt 0 R k
  rw [cellLow, e, mul_zero, sub_zero]
  --> ⊢ 0 ≤ ((∑ k ∈ range (p + 1), ∑ l ∈ range p, stiff p Λ (R - 0) k * (wt 0 R l * ((R - 0) * mom2 0 R 0 R k l ψx) ^ 2) + ∑ k ∈ range p, ∑ l ∈ range (p + 1), wt 0 R k * (stiff p Λ (R - 0) l * ((R - 0) * mom2 0 R 0 R k l ψy) ^ 2) + sq2 0 R 0 R (p - 1) (p - 1) fun x y => y * (x * ψ x y)) + s * sq2 0 R 0 R (p - 1) p fun x y => x * ψ x y) + s * sq2 0 R 0 R p (p - 1) fun x y => y * ψ x y
  refine add_nonneg (add_nonneg (add_nonneg (add_nonneg ?_ ?_) ?_) (mul_nonneg s0 ?_)) (mul_nonneg s0 ?_) <;>
    refine sum_nonneg fun k _ => sum_nonneg fun l _ => mul_nonneg ?_ (mul_nonneg ?_ (sq_nonneg _)) <;>
    first | exact h1 _ | exact h2 _

/-- The zero-point energy across a valley. -/
lemma zero_point {f f' : ℝ → ℝ} (hf : ∀ x, HasDerivAt f (f' x) x) (hf' : Continuous f') {M w : ℝ} (hM : 0 ≤ M)
    (h0 : f M = 0) (hw : 3 * Λ ≤ 2 * w) : 0 ≤ J 0 M fun x => f' x ^ 2 + (4/9 * (x * w)^2 - Λ) * f x ^ 2 := by
  have hc := cont_of_deriv hf
  --> hc : Continuous f
  have h := J_deriv (a := 0) (b := M) (f' := fun x => -(2/3*w) * (f x ^ 2 + 2 * x * f x * f' x))
    (fun x => (((hasDerivAt_id' x).fun_mul ((hf x).fun_mul (hf x))).const_mul (-(2/3*w))).congr_deriv (by ring)) (by fun_prop)
  --> h : (J 0 M fun x => -(2 / 3 * w) * (f x ^ 2 + 2 * x * f x * f' x)) = -(2 / 3 * w) * (M * (f M * f M)) - -(2 / 3 * w) * (0 * (f 0 * f 0))
  simp only [h0, mul_zero, zero_mul, sub_zero] at h
  --> h : (J 0 M fun x => -(2 / 3 * w) * (f x ^ 2 + 2 * x * f x * f' x)) = 0
  refine h.ge.trans (J_mono hM (by fun_prop) (by fun_prop) fun x _ => ?_)
  --> x : ℝ;  x✝ : x ∈ Set.Icc 0 M
  --> ⊢ -(2 / 3 * w) * (f x ^ 2 + 2 * x * f x * f' x) ≤ f' x ^ 2 + (4 / 9 * (x * w) ^ 2 - Λ) * f x ^ 2
  nlinarith [sq_nonneg (f' x + 2/3*w*x*f x), mul_nonneg (sub_nonneg.2 hw) (sq_nonneg (f x))]

lemma outside_box {R M : ℝ} (h : C1 ψ ψx ψy) (hΛ : 0 ≤ Λ) (s0 : 0 ≤ s) (hR : 3 * Λ ≤ 2 * R) (hM : R ≤ M)
    (h0 : ∀ x, ψ M x = 0 ∧ ψ x M = 0) : J2 0 R 0 R (dens s Λ ψ ψx ψy) ≤ J2 0 M 0 M (dens s Λ ψ ψx ψy) := by
  have c0 := h.c; have cx := h.cx; have cy := h.cy; have cd := h.dens s Λ
  --> c0 : Continuous fun p => ψ p.1 p.2;  cx : Continuous fun p => ψx p.1 p.2
  --> cy : Continuous fun p => ψy p.1 p.2;  cd : Continuous fun p => dens s Λ ψ ψx ψy p.1 p.2
  have R0 : 0 ≤ R := by linarith
  have M0 : 0 ≤ M := by linarith
  let A := fun x y => ψx x y ^ 2 + (4/9 * (x * y)^2 - Λ) * ψ x y ^ 2
  let B := fun x y => ψy x y ^ 2 + (4/9 * (y * x)^2 - Λ) * ψ x y ^ 2
  have cA : Continuous fun p : ℝ × ℝ => A p.1 p.2 := by simp only [A]; /-> ⊢ Continuous fun p => ψx p.1 p.2 ^ 2 + (4 / 9 * (p.1 * p.2) ^ 2 - Λ) * ψ p.1 p.2 ^ 2 -/ fun_prop
  have cB : Continuous fun p : ℝ × ℝ => B p.1 p.2 := by simp only [B]; /-> ⊢ Continuous fun p => ψy p.1 p.2 ^ 2 + (4 / 9 * (p.2 * p.1) ^ 2 - Λ) * ψ p.1 p.2 ^ 2 -/ fun_prop
  have hA : 0 ≤ J2 0 M R M A := J_nonneg hM fun y hy =>
    zero_point (f' := fun x => ψx x y) (h.dx y) (by fun_prop) M0 (h0 y).1 (by linarith [hy.1])
  have hB : 0 ≤ J2 R M 0 M B := by
    rw [J2_swap hM M0 cB]
    --> ⊢ 0 ≤ J2 0 M R M fun x y => B y x
    exact J_nonneg hM fun x hx => zero_point (f' := fun y => ψy x y) (h.dy x) (by fun_prop) M0 (h0 x).2 (by linarith [hx.1])
  have sx (F : ℝ → ℝ → ℝ) (hF : Continuous fun p : ℝ × ℝ => F p.1 p.2) (c d : ℝ) :
      J2 0 M c d F = J2 0 R c d F + J2 R M c d F := by
    unfold J2; rw [← J_add (by fun_prop) (by fun_prop)]; /-> ⊢ (J c d fun y => J 0 M fun x => F x y) = J c d fun x => (J 0 R fun x_1 => F x_1 x) + J R M fun x_1 => F x_1 x -/ exact J_congr fun y => J_split R (by fun_prop)
  have sy (F : ℝ → ℝ → ℝ) (hF : Continuous fun p : ℝ × ℝ => F p.1 p.2) (c d : ℝ) :
      J2 c d 0 M F = J2 c d 0 R F + J2 c d R M F := J_split R (by fun_prop)
  have pt (x y : ℝ) : A x y ≤ dens s Λ ψ ψx ψy x y ∧ B x y ≤ dens s Λ ψ ψx ψy x y ∧ A x y + B x y ≤ dens s Λ ψ ψx ψy x y := by
    have : 0 ≤ s * (x^2+y^2) * ψ x y ^ 2 := by positivity
    have : 0 ≤ Λ * ψ x y ^ 2 := by positivity
    simp only [A, B, dens]
    refine ⟨?_, ?_, ?_⟩ <;> linarith [sq_nonneg (x * y * ψ x y), sq_nonneg (ψx x y), sq_nonneg (ψy x y)]
  have h1 := J2_mono R0 hM cA cd fun x y => (pt x y).1
  --> h1 : J2 0 R R M A ≤ J2 0 R R M (dens s Λ ψ ψx ψy)
  have h2 := J2_mono hM R0 cB cd fun x y => (pt x y).2.1
  --> h2 : J2 R M 0 R B ≤ J2 R M 0 R (dens s Λ ψ ψx ψy)
  have h3 := J2_mono (F := fun x y => A x y + B x y) hM hM (cA.add cB) cd fun x y => (pt x y).2.2
  --> h3 : (J2 R M R M fun x y => A x y + B x y) ≤ J2 R M R M (dens s Λ ψ ψx ψy)
  rw [J2_add cA cB] at h3
  --> h3 : J2 R M R M A + J2 R M R M B ≤ J2 R M R M (dens s Λ ψ ψx ψy)
  rw [sx _ cA] at hA; rw [sy _ cB] at hB; rw [sx _ cd, sy _ cd, sy _ cd]
  --> hA : 0 ≤ J2 0 R R M A + J2 R M R M A;  hB : 0 ≤ J2 R M 0 R B + J2 R M R M B
  --> ⊢ J2 0 R 0 R (dens s Λ ψ ψx ψy) ≤ J2 0 R 0 R (dens s Λ ψ ψx ψy) + J2 0 R R M (dens s Λ ψ ψx ψy) + (J2 R M 0 R (dens s Λ ψ ψx ψy) + J2 R M R M (dens s Λ ψ ψx ψy))
  linarith

lemma J2_cells (t : ℕ → ℝ) (n : ℕ) (h : Continuous fun p : ℝ × ℝ => F p.1 p.2) :
    J2 (t 0) (t n) (t 0) (t n) F = ∑ i ∈ range n, ∑ j ∈ range n, J2 (t i) (t (i+1)) (t j) (t (j+1)) F := by
  unfold J2
  --> ⊢ (J (t 0) (t n) fun y => J (t 0) (t n) fun x => F x y) = ∑ i ∈ range n, ∑ j ∈ range n, J (t j) (t (j + 1)) fun y => J (t i) (t (i + 1)) fun x => F x y
  rw [J_congr fun y => J_cells t n (f := fun x => F x y) (by fun_prop), J_sum (by fun_prop)]
  --> ⊢ (∑ k ∈ range n, J (t 0) (t n) fun y => J (t k) (t (k + 1)) fun x => F x y) = …
  exact sum_congr rfl fun i _ => J_cells t n (by fun_prop)

/-- A linear functional of continuous functions. -/
def Lin (ℓ : (ℝ → ℝ → ℝ) → ℝ) : Prop :=
  ∀ F G : ℝ → ℝ → ℝ, (Continuous fun p : ℝ × ℝ => F p.1 p.2) → (Continuous fun p : ℝ × ℝ => G p.1 p.2) →
    ∀ r : ℝ, ℓ (fun x y => r * F x y + G x y) = r * ℓ F + ℓ G

/-- `N` linear conditions force the energy in a large box above `Λ`, if `ψ` vanishes on the axes as class `c` does. -/
def BoxCount (s : ℝ) (c : ℕ) (Λ N : ℝ) : Prop :=
  ∃ (R : ℝ) (ι : Type) (S : Finset ι) (ℓ : ι → (ℝ → ℝ → ℝ) → ℝ), 3 * Λ ≤ 2 * R ∧ S.card ≤ N ∧ (∀ i, Lin (ℓ i)) ∧
    ∀ ψ ψx ψy, C1 ψ ψx ψy → (c = 2 → ∀ y, ψ 0 y = 0) → (c ≠ 0 → ∀ x, ψ x 0 = 0) → (∀ i ∈ S, ℓ i ψ = 0) →
      0 ≤ J2 0 R 0 R (dens s Λ ψ ψx ψy)

lemma crude_count (s0 : 0 ≤ s) (c : ℕ) (hΛ : 2 ≤ Λ) : BoxCount s c Λ (Λ^3) := by
  have h8 : 2^3 ≤ Λ^3 := by gcongr
  have h1 := Nat.floor_le (Real.sqrt_nonneg (Λ^3))
  --> h1 : ↑⌊√(Λ ^ 3)⌋₊ ≤ √(Λ ^ 3)
  have h2 := Nat.lt_floor_add_one (√(Λ^3))
  --> h2 : √(Λ ^ 3) < ↑⌊√(Λ ^ 3)⌋₊ + 1
  have hp : 2 ≤ ⌊√(Λ^3)⌋₊ := Nat.le_floor (Real.le_sqrt_of_sq_le (by push_cast; /-> ⊢ 2 ^ 2 ≤ Λ ^ 3 -/ linarith))
  generalize ⌊√(Λ^3)⌋₊ = p at *
  --> p : ℕ;  h1 : ↑p ≤ √(Λ ^ 3);  h2 : √(Λ ^ 3) < ↑p + 1;  hp : 2 ≤ p
  have hp' : (2:ℝ) ≤ p := by exact_mod_cast hp
  rw [Real.le_sqrt' (by linarith)] at h1
  --> h1 : ↑p ^ 2 ≤ Λ ^ 3
  rw [Real.sqrt_lt' (by linarith)] at h2
  --> h2 : Λ ^ 3 < (↑p + 1) ^ 2
  refine ⟨3/2*Λ, ℕ × ℕ, range p ×ˢ range p, fun i => mom2 0 (3/2*Λ) 0 (3/2*Λ) i.1 i.2, by linarith, ?_, ?_, ?_⟩
  --> ⊢ ↑(#(range p ×ˢ range p)) ≤ Λ ^ 3
  · simpa [sq] using h1
  --> ⊢ ∀ (i : ℕ × ℕ), Lin ((fun i => mom2 0 (3 / 2 * Λ) 0 (3 / 2 * Λ) i.1 i.2) i)
  · intro i F G hF hG r
    --> i : ℕ × ℕ;  F G : ℝ → ℝ → ℝ;  hF : Continuous fun p => F p.1 p.2;  hG : Continuous fun p => G p.1 p.2
    --> r : ℝ
    --> ⊢ (… i fun x y => r * F x y + G x y) = r * (fun i => mom2 0 (3 / 2 * Λ) 0 (3 / 2 * Λ) i.1 i.2) i F + (fun i => mom2 0 (3 / 2 * Λ) 0 (3 / 2 * Λ) i.1 i.2) i G
    simp (disch := fun_prop) only [mom2, mom_add, mom_mul]
  --> ⊢ ∀ (ψ ψx ψy : ℝ → ℝ → ℝ), C1 ψ ψx ψy → (c = 2 → ∀ (y : ℝ), ψ 0 y = 0) → (c ≠ 0 → ∀ (x : ℝ), ψ x 0 = 0) → (∀ i ∈ range p ×ˢ range p, (fun i => mom2 0 (3 / 2 * Λ) 0 (3 / 2 * Λ) i.1 i.2) i ψ = 0) → 0 ≤ J2 0 (3 / 2 * Λ) 0 (3 / 2 * Λ) (dens s Λ ψ ψx ψy)
  · intro ψ ψx ψy h _ _ hz
    --> ψ ψx ψy : ℝ → ℝ → ℝ;  h : C1 ψ ψx ψy;  a✝¹ : c = 2 → ∀ (y : ℝ), ψ 0 y = 0
    --> a✝ : c ≠ 0 → ∀ (x : ℝ), ψ x 0 = 0
    --> hz : ∀ i ∈ range p ×ˢ range p, (fun i => mom2 0 (3 / 2 * Λ) 0 (3 / 2 * Λ) i.1 i.2) i ψ = 0
    exact crude_box (by linarith) h hp (by linarith) s0 (by nlinarith) fun k hk l hl => hz (k, l) (by simp [hk, hl])

end YM
end

/-! ## The sharp count: assembling the cells' inequalities -/
noncomputable section
namespace YM
open Finset
open Numerics (pp lev ng nc nn grid spr delta timesx lineM lineX lineK cellform glob cellat fsize label form slot
  inputs input within nodelabel vanishes nodeform piece functional before covers)

variable {a b c d : ℝ} {f g : ℝ → ℝ} {F ψ ψx ψy : ℝ → ℝ → ℝ}

def dof (a b : ℝ) (u : ℕ) (f : ℝ → ℝ) : ℝ := if u < pp then mom a b u f else if u = pp then f a else f b

@[fun_prop] lemma dof_cont {X : Type*} [TopologicalSpace X] {F : X → ℝ → ℝ} (u : ℕ)
    (h : Continuous fun p : X × ℝ => F p.1 p.2) : Continuous fun y => dof a b u (F y) := by
  unfold dof; /-> ⊢ Continuous fun y => if u < pp then mom a b u (F y) else if u = pp then F y a else F y b -/ split_ifs <;> fun_prop

lemma dof_add (k : ℕ) (hf : Continuous f) (hg : Continuous g) :
    dof a b k (fun x => f x + g x) = dof a b k f + dof a b k g := by
  unfold dof; /-> ⊢ (if k < pp then mom a b k fun x => f x + g x else if k = pp then (fun x => f x + g x) a else (fun x => f x + g x) b) = (if k < pp then mom a b k f else if k = pp then f a else f b) + if k < pp then mom a b k g else if k = pp then g a else g b -/ split_ifs <;> simp [mom_add k hf hg]
lemma dof_mul (k : ℕ) (c : ℝ) : dof a b k (fun x => c * f x) = c * dof a b k f := by
  unfold dof; /-> ⊢ (if k < pp then mom a b k fun x => c * f x else if k = pp then (fun x => c * f x) a else (fun x => c * f x) b) = c * if k < pp then mom a b k f else if k = pp then f a else f b -/ split_ifs <;> simp [mom_mul]
lemma dof_sum (k : ℕ) {s : Finset ℕ} {F : ℕ → ℝ → ℝ} (h : ∀ k, Continuous (F k)) :
    dof a b k (fun x => ∑ j ∈ s, F j x) = ∑ j ∈ s, dof a b k (F j) := by
  unfold dof; /-> ⊢ (if k < pp then mom a b k fun x => ∑ j ∈ s, F j x else if k = pp then (fun x => ∑ j ∈ s, F j x) a else (fun x => ∑ j ∈ s, F j x) b) = ∑ j ∈ s, if k < pp then mom a b k (F j) else if k = pp then F j a else F j b -/ split_ifs <;> simp [mom_sum k h]
lemma dof_zero (k : ℕ) : dof a b k (fun _ => 0) = 0 := by simp [dof, mom, J]

def dof2 (a b c d : ℝ) (u w : ℕ) (F : ℝ → ℝ → ℝ) : ℝ := dof c d w fun y => dof a b u fun x => F x y

lemma dof2_swap (hab : a < b) (hcd : c < d) (h : Continuous fun p : ℝ × ℝ => F p.1 p.2) (u w : ℕ) :
    dof2 c d a b w u (fun x y => F y x) = dof2 a b c d u w F := by
  unfold dof2 dof; split_ifs <;> first | rfl | exact mom2_swap hab hcd h u w

def app (a b : ℝ) (G : ℕ → ℝ) (f : ℝ → ℝ) : ℝ := ∑ u ∈ range (pp+2), G u * dof a b u f

lemma sum_delta {k : ℕ} (hk : k < pp + 2) (z : ℕ → ℝ) : ∑ u ∈ range (pp+2), delta u k * z u = z k := by
  simp [delta, hk]

lemma app_delta {k : ℕ} (hk : k < pp) : app a b (fun u => delta u k) f = mom a b k f := by
  rw [app, sum_delta (by omega), dof, if_pos hk]

lemma app_x (hab : a < b) {k : ℕ} (hk : k < pp - 1) (hf : Continuous f) :
    app a b (timesx a b k) f = mom a b k fun x => x * f x := by
  simp only [app, timesx, add_mul (_ * _), mul_assoc, sum_add_distrib, ← mul_sum]
  --> ⊢ (a + b) / 2 * ∑ i ∈ range (pp + 2), delta i k * dof a b i f + (b - a) / 2 / (2 * ↑k + 1) * ((↑k + 1) * ∑ i ∈ range (pp + 2), delta i (k + 1) * dof a b i f + ↑k * ∑ i ∈ range (pp + 2), delta i (k - 1) * dof a b i f) = mom a b k fun x => x * f x
  simp (disch := omega) only [sum_delta]
  --> ⊢ (a + b) / 2 * dof a b k f + (b - a) / 2 / (2 * ↑k + 1) * ((↑k + 1) * dof a b (k + 1) f + ↑k * dof a b (k - 1) f) = mom a b k fun x => x * f x
  simp (disch := omega) only [dof, if_pos, mom_x hab k hf]

lemma app_slope (hab : a < b) {f' : ℝ → ℝ} (hf : ∀ x, HasDerivAt f (f' x) x) (h : Continuous f') {k : ℕ}
    (hk : k < pp + 1) : app a b (Numerics.slope k) f = (b-a) * mom a b k f' := by
  obtain ⟨h0, h1, h2⟩ := mom_deriv hab hf h
  --> h0 : (b - a) * mom a b 0 f' = f b - f a;  h1 : (b - a) * mom a b 1 f' = f b + f a - 2 * mom a b 0 f
  --> h2 : ∀ (k : ℕ), (b - a) * mom a b (k + 2) f' = (b - a) * mom a b k f' - 2 * (2 * ↑k + 3) * mom a b (k + 1) f
  have e0 : dof a b pp f = f a := by simp [dof]
  have e1 : dof a b (pp+1) f = f b := by simp [dof]
  induction k using Nat.twoStepInduction with
  | zero =>
    --> hk : 0 < pp + 1  ⊢ app a b (Numerics.slope 0) f = (b - a) * mom a b 0 f'
    have e (u : ℕ) : Numerics.slope 0 u = delta u (pp+1) - delta u pp := by rw [Numerics.slope]; /-> ⊢ (if 0 = 0 then delta u (pp + 1) - delta u pp else if 0 = 1 then delta u (pp + 1) + delta u pp - 2 * delta u 0 else Numerics.slope (0 - 2) u - 2 * (2 * ↑0 - 1) * delta u (0 - 1)) = delta u (pp + 1) - delta u pp -/ simp
    simp (disch := omega) only [app, e, sub_mul (delta _ _), sum_sub_distrib, sum_delta, h0, e0, e1]
  | one =>
    --> hk : 1 < pp + 1  ⊢ app a b (Numerics.slope 1) f = (b - a) * mom a b 1 f'
    have e (u : ℕ) : Numerics.slope 1 u = delta u (pp+1) + delta u pp - 2 * delta u 0 := by rw [Numerics.slope]; /-> ⊢ (if 1 = 0 then delta u (pp + 1) - delta u pp else if 1 = 1 then … else Numerics.slope (1 - 2) u - 2 * (2 * ↑1 - 1) * delta u (1 - 1)) = delta u (pp + 1) + delta u pp - 2 * delta u 0 -/ simp
    rw [h1]
    --> ⊢ app a b (Numerics.slope 1) f = f b + f a - 2 * mom a b 0 f
    simp (disch := omega) only [app, e, sub_mul, add_mul, mul_assoc, sum_sub_distrib, sum_add_distrib, ← mul_sum, sum_delta, e0, e1]
    --> ⊢ f b + f a - 2 * dof a b 0 f = f b + f a - 2 * mom a b 0 f
    rw [dof, if_pos (by omega)]
  | more k ih _ =>
    --> ih : k < pp + 1 → app a b (Numerics.slope k) f = (b - a) * mom a b k f'
    --> a✝ : k + 1 < pp + 1 → app a b (Numerics.slope (k + 1)) f = (b - a) * mom a b (k + 1) f'
    --> hk : k + 2 < pp + 1  ⊢ app a b (Numerics.slope (k + 2)) f = (b - a) * mom a b (k + 2) f'
    have e (u : ℕ) : Numerics.slope (k+2) u = Numerics.slope k u - 2 * (2*k+3) * delta u (k+1) := by
      rw [Numerics.slope]; simp; left; /-> ⊢ 2 * (↑k + 2) - 1 = 2 * ↑k + 3 -/ ring
    rw [h2, ← ih (by omega), ← app_delta (show k + 1 < pp by omega)]
    --> ⊢ app a b (Numerics.slope (k + 2)) f = app a b (Numerics.slope k) f - 2 * (2 * ↑k + 3) * app a b (fun u => delta u (k + 1)) f
    simp only [app, e, sub_mul, sum_sub_distrib, mul_assoc, ← mul_sum]

def ap2 (z : ℕ → ℕ → ℝ) (G G' : ℕ → ℝ) : ℝ := ∑ u ∈ range (pp+2), ∑ w ∈ range (pp+2), G u * (G' w * z u w)

lemma ap2_dof (h : Continuous fun p : ℝ × ℝ => F p.1 p.2) (G G' : ℕ → ℝ) :
    ap2 (fun u w => dof2 a b c d u w F) G G' = app c d G' fun y => app a b G fun x => F x y := by
  rw [ap2, sum_comm]
  --> ⊢ ∑ y ∈ range (pp + 2), ∑ x ∈ range (pp + 2), G x * (G' y * dof2 a b c d x y F) = …
  refine sum_congr rfl fun w _ => ?_
  --> w : ℕ;  x✝ : w ∈ range (pp + 2)
  --> ⊢ ∑ x ∈ range (pp + 2), G x * (G' w * dof2 a b c d x w F) = G' w * dof c d w fun y => app a b G fun x => F x y
  simp only [app]
  --> ⊢ … = G' w * dof c d w fun y => ∑ u ∈ range (pp + 2), G u * dof a b u fun x => F x y
  rw [dof_sum _ (by fun_prop), mul_sum]
  --> ⊢ … = ∑ i ∈ range (pp + 2), G' w * dof c d w fun y => G i * dof a b i fun x => F x y
  simp only [dof_mul, dof2, mul_left_comm]

def bf (z A B : ℕ → ℕ → ℝ) : ℝ :=
  ∑ u ∈ range (pp+2) ×ˢ range (pp+2), ∑ v ∈ range (pp+2) ×ˢ range (pp+2), z u.1 u.2 * (A u.1 v.1 * B u.2 v.2) * z v.1 v.2

def sos (n : ℕ) (w : ℕ → ℝ) (G : ℕ → ℕ → ℝ) (u v : ℕ) : ℝ := ∑ k ∈ range n, w k * G k u * G k v

lemma quad_sos {α β : Type} (S : Finset α) (T : Finset β) (x : α → ℝ) (w : β → ℝ) (G : β → α → ℝ) :
    ∑ u ∈ S, ∑ v ∈ S, x u * (∑ k ∈ T, w k * G k u * G k v) * x v = ∑ k ∈ T, w k * (∑ u ∈ S, G k u * x u)^2 := by
  simp only [sq, sum_mul_sum]
  --> ⊢ … = ∑ x_1 ∈ T, w x_1 * ∑ i ∈ S, ∑ j ∈ S, G x_1 i * x i * (G x_1 j * x j)
  simp only [mul_sum, sum_mul]
  --> ⊢ ∑ x_1 ∈ S, ∑ x_2 ∈ S, ∑ i ∈ T, x x_1 * (w i * G i x_1 * G i x_2) * x x_2 = ∑ x_1 ∈ T, ∑ x_2 ∈ S, ∑ i ∈ S, w x_1 * (G x_1 x_2 * x x_2 * (G x_1 i * x i))
  rw [sum_comm (s := T)]
  --> ⊢ … = ∑ y ∈ S, ∑ x_1 ∈ T, ∑ i ∈ S, w x_1 * (G x_1 y * x y * (G x_1 i * x i))
  refine sum_congr rfl fun u _ => ?_
  --> u : α;  x✝ : u ∈ S
  --> ⊢ ∑ x_1 ∈ S, ∑ i ∈ T, x u * (w i * G i u * G i x_1) * x x_1 = ∑ x_1 ∈ T, ∑ i ∈ S, w x_1 * (G x_1 u * x u * (G x_1 i * x i))
  rw [sum_comm (s := T)]
  --> ⊢ … = ∑ y ∈ S, ∑ x_1 ∈ T, w x_1 * (G x_1 u * x u * (G x_1 y * x y))
  exact sum_congr rfl fun _ _ => sum_congr rfl fun _ _ => by ring

lemma bf_sos (z : ℕ → ℕ → ℝ) (n m : ℕ) (w w' : ℕ → ℝ) (G G' : ℕ → ℕ → ℝ) (r : ℕ → ℕ → ℝ)
    (h : ∀ k < n, ∀ l < m, ap2 z (G k) (G' l) = r k l) :
    bf z (sos n w G) (sos m w' G') = ∑ k ∈ range n, ∑ l ∈ range m, w k * (w' l * r k l ^ 2) := by
  have := quad_sos (range (pp+2) ×ˢ range (pp+2)) (range n ×ˢ range m) (fun u => z u.1 u.2)
    (fun k => w k.1 * w' k.2) (fun k u => G k.1 u.1 * G' k.2 u.2)
  --> this : ∑ u ∈ range (pp + 2) ×ˢ range (pp + 2), ∑ v ∈ range (pp + 2) ×ˢ range (pp + 2), (z u.1 u.2 * ∑ k ∈ range n ×ˢ range m, w k.1 * w' k.2 * (G k.1 u.1 * G' k.2 u.2) * (G k.1 v.1 * G' k.2 v.2)) * z v.1 v.2 = ∑ k ∈ range n ×ˢ range m, w k.1 * w' k.2 * (∑ u ∈ range (pp + 2) ×ˢ range (pp + 2), G k.1 u.1 * G' k.2 u.2 * z u.1 u.2) ^ 2
  refine Eq.trans ?_ (this.trans ?_)
  --> ⊢ bf z (sos n w G) (sos m w' G') = ∑ u ∈ range (pp + 2) ×ˢ range (pp + 2), ∑ v ∈ range (pp + 2) ×ˢ range (pp + 2), (z u.1 u.2 * ∑ k ∈ range n ×ˢ range m, w k.1 * w' k.2 * (G k.1 u.1 * G' k.2 u.2) * (G k.1 v.1 * G' k.2 v.2)) * z v.1 v.2
  · refine sum_congr rfl fun _ _ => sum_congr rfl fun _ _ => ?_
    --> x✝³ : ℕ × ℕ;  x✝² : x✝³ ∈ range (pp + 2) ×ˢ range (pp + 2);  x✝¹ : ℕ × ℕ
    --> x✝ : x✝¹ ∈ range (pp + 2) ×ˢ range (pp + 2)
    --> ⊢ z x✝³.1 x✝³.2 * (sos n w G x✝³.1 x✝¹.1 * sos m w' G' x✝³.2 x✝¹.2) * z x✝¹.1 x✝¹.2 = (z x✝³.1 x✝³.2 * ∑ k ∈ range n ×ˢ range m, w k.1 * w' k.2 * (G k.1 x✝³.1 * G' k.2 x✝³.2) * (G k.1 x✝¹.1 * G' k.2 x✝¹.2)) * z x✝¹.1 x✝¹.2
    rw [sos, sos, sum_mul_sum, sum_product]; congr 2
    --> ⊢ ∑ i ∈ range n, ∑ j ∈ range m, w i * G i x✝³.1 * G i x✝¹.1 * (w' j * G' j x✝³.2 * G' j x✝¹.2) = ∑ x ∈ range n, ∑ y ∈ range m, w (x, y).1 * w' (x, y).2 * (G (x, y).1 x✝³.1 * G' (x, y).2 x✝³.2) * (G (x, y).1 x✝¹.1 * G' (x, y).2 x✝¹.2)
    exact sum_congr rfl fun _ _ => sum_congr rfl fun _ _ => by ring
  --> ⊢ ∑ k ∈ range n ×ˢ range m, w k.1 * w' k.2 * (∑ u ∈ range (pp + 2) ×ˢ range (pp + 2), G k.1 u.1 * G' k.2 u.2 * z u.1 u.2) ^ 2 = …
  · simp only [sum_product, mul_assoc]
    --> ⊢ ∑ x ∈ range n, ∑ x_1 ∈ range m, w x * (w' x_1 * (∑ x_2 ∈ range (pp + 2), ∑ x_3 ∈ range (pp + 2), G x x_2 * (G' x_1 x_3 * z x_2 x_3)) ^ 2) = …
    exact sum_congr rfl fun k hk => sum_congr rfl fun l hl => by rw [← h k (mem_range.1 hk) l (mem_range.1 hl), ap2]

lemma cell_form (h : C1 ψ ψx ψy) (i j : ℕ) (hab : grid i < grid (i+1)) (hcd : grid j < grid (j+1)) (z : ℕ → ℕ → ℝ)
    (hz : ∀ u w, u < pp ∨ w < pp → z u w = dof2 (grid i) (grid (i+1)) (grid j) (grid (j+1)) u w ψ) :
    ∑ u ∈ range (pp+2) ×ˢ range (pp+2), ∑ v ∈ range (pp+2) ×ˢ range (pp+2),
      z u.1 u.2 * cellform i j u.1 u.2 v.1 v.2 * z v.1 v.2 =
      cellLow spr lev (grid i) (grid (i+1)) (grid j) (grid (j+1)) pp ψ ψx ψy := by
  have c0 := h.c; have cx := h.cx; have cy := h.cy
  --> c0 : Continuous fun p => ψ p.1 p.2;  cx : Continuous fun p => ψx p.1 p.2
  --> cy : Continuous fun p => ψy p.1 p.2
  let K (i : ℕ) := sos (pp+1) (stiff pp lev (grid (i+1) - grid i)) Numerics.slope
  have eK (i u v : ℕ) : lineK i u v = K i u v + spr * lineX i u v - lev / 2 * lineM i u v := rfl
  have eM (i : ℕ) : lineM i = sos pp (wt (grid i) (grid (i+1))) fun k u => delta u k := rfl
  have eX (i : ℕ) : lineX i = sos (pp-1) (wt (grid i) (grid (i+1))) (timesx (grid i) (grid (i+1))) := rfl
  trans bf z (K i) (lineM j) + bf z (lineM i) (K j) + bf z (lineX i) (lineX j) + spr * bf z (lineX i) (lineM j)
    + spr * bf z (lineM i) (lineX j) - lev * bf z (lineM i) (lineM j)
  --> ⊢ … = bf z (K i) (lineM j) + bf z (lineM i) (K j) + bf z (lineX i) (lineX j) + spr * bf z (lineX i) (lineM j) + spr * bf z (lineM i) (lineX j) - lev * bf z (lineM i) (lineM j)
  · simp only [bf, mul_sum, ← sum_add_distrib, ← sum_sub_distrib, cellform, eK]
    exact sum_congr rfl fun _ _ => sum_congr rfl fun _ _ => by ring
  --> ⊢ bf z (K i) (lineM j) + bf z (lineM i) (K j) + bf z (lineX i) (lineX j) + spr * bf z (lineX i) (lineM j) + spr * bf z (lineM i) (lineX j) - lev * bf z (lineM i) (lineM j) = …
  simp only [K, eM, eX, cellLow, sq2]
  generalize grid i = a at *; generalize grid (i+1) = b at *
  --> a b : ℝ;  hab : a < b
  --> hz : ∀ (u w : ℕ), u < pp ∨ w < pp → z u w = dof2 a b (grid j) (grid (j + 1)) u w ψ  ⊢ (long)
  generalize grid j = c at *; generalize grid (j+1) = d at *
  --> c d : ℝ;  hcd : c < d;  hz : ∀ (u w : ℕ), u < pp ∨ w < pp → z u w = dof2 a b c d u w ψ  ⊢ (long)
  have e (G G' : ℕ → ℝ) (hG : (∀ u ≥ pp, G u = 0) ∨ (∀ u ≥ pp, G' u = 0)) :
      ap2 z G G' = ap2 (fun u w => dof2 a b c d u w ψ) G G' := by
    refine sum_congr rfl fun u _ => sum_congr rfl fun w _ => ?_
    --> u : ℕ;  x✝¹ : u ∈ range (pp + 2);  w : ℕ;  x✝ : w ∈ range (pp + 2)
    --> ⊢ G u * (G' w * z u w) = G u * (G' w * (fun u w => dof2 a b c d u w ψ) u w)
    by_cases h : u < pp ∨ w < pp
    --> h : u < pp ∨ w < pp
    · rw [hz u w h]
    --> h : ¬(u < pp ∨ w < pp)
    · rcases hG with hG | hG
      --> hG : ∀ u ≥ pp, G u = 0
      · simp [hG u (by omega)]
      --> hG : ∀ u ≥ pp, G' u = 0
      · simp [hG w (by omega)]
  have zM {k : ℕ} (hk : k < pp) (u : ℕ) (hu : u ≥ pp) : delta u k = 0 := if_neg (by omega)
  have zX {a b : ℝ} {k : ℕ} (hk : k < pp - 1) (u : ℕ) (hu : u ≥ pp) : timesx a b k u = 0 := by
    rw [timesx, zM (by omega) u hu, zM (by omega) u hu, zM (by omega) u hu]; /-> ⊢ (a + b) / 2 * 0 + (b - a) / 2 / (2 * ↑k + 1) * ((↑k + 1) * 0 + ↑k * 0) = 0 -/ simp
  refine congrArg₂ _ (congrArg₂ _ (congrArg₂ _ (congrArg₂ _ (congrArg₂ _ ?_ ?_) ?_) (congrArg _ ?_)) (congrArg _ ?_)) (congrArg _ ?_) <;>
    refine bf_sos _ _ _ _ _ _ _ _ fun k hk l hl => ?_
  --> k : ℕ;  hk : k < pp + 1;  l : ℕ;  hl : l < pp
  --> ⊢ (ap2 z (Numerics.slope k) fun u => delta u l) = (b - a) * mom2 a b c d k l ψx
  · have e1 (y : ℝ) := app_slope (f' := fun x => ψx x y) hab (h.dx y) (by fun_prop) hk
    --> e1 : ∀ (y : ℝ), (app a b (Numerics.slope k) fun x => ψ x y) = (b - a) * mom a b k fun x => ψx x y
    rw [e _ _ (.inr (zM hl)), ap2_dof c0, app_delta hl]; /-> ⊢ (mom c d l fun y => app a b (Numerics.slope k) fun x => ψ x y) = (b - a) * mom2 a b c d k l ψx -/ simp only [e1, mom_mul, mom2]
  --> k : ℕ;  hk : k < pp;  l : ℕ;  hl : l < pp + 1
  --> ⊢ ap2 z (fun u => delta u k) (Numerics.slope l) = (d - c) * mom2 a b c d k l ψy
  · have e1 (x : ℝ) := app_slope (f' := fun y => ψy x y) hcd (h.dy x) (by fun_prop) hl
    --> e1 : ∀ (x : ℝ), (app c d (Numerics.slope l) fun y => ψ x y) = (d - c) * mom c d l fun y => ψy x y
    have e2 := ap2_dof (a := c) (b := d) (c := a) (d := b) (F := fun x y => ψ y x) h.swap.c (Numerics.slope l) (fun u => delta u k)
    --> e2 : (ap2 (fun u w => dof2 c d a b u w fun x y => ψ y x) (Numerics.slope l) fun u => delta u k) = app a b (fun u => delta u k) fun y => app c d (Numerics.slope l) fun x => ψ y x
    rw [app_delta hk, ap2, sum_comm] at e2
    --> e2 : ∑ y ∈ range (pp + 2), ∑ x ∈ range (pp + 2), Numerics.slope l x * (delta y k * dof2 c d a b x y fun x y => ψ y x) = mom a b k …
    simp only [e1, mom_mul, dof2_swap hab hcd c0, mul_left_comm (Numerics.slope _ _)] at e2
    --> e2 : ∑ x ∈ range (pp + 2), ∑ x_1 ∈ range (pp + 2), delta x k * (Numerics.slope l x_1 * dof2 a b c d x x_1 ψ) = (d - c) * mom a b k fun x => mom c d l fun y => ψy x y
    rw [e _ _ (.inl (zM hk)), ← mom2_swap hab hcd cy]; /-> ⊢ ap2 (fun u w => dof2 a b c d u w ψ) (fun u => delta u k) (Numerics.slope l) = (d - c) * mom2 c d a b l k fun x y => ψy y x -/ exact e2
  --> k : ℕ;  hk : k < pp - 1;  l : ℕ;  hl : l < pp - 1
  --> ⊢ ap2 z (timesx a b k) (timesx c d l) = mom2 a b c d k l fun x y => y * (x * ψ x y)
  · rw [e _ _ (.inr (zX hl)), ap2_dof c0]
    --> ⊢ (app c d (timesx c d l) fun y => app a b (timesx a b k) fun x => ψ x y) = …
    simp (disch := fun_prop) only [app_x hab hk, app_x hcd hl, mom2, mom_mul]
  --> k : ℕ;  hk : k < pp - 1;  l : ℕ;  hl : l < pp
  --> ⊢ (ap2 z (timesx a b k) fun u => delta u l) = mom2 a b c d k l fun x y => x * ψ x y
  · rw [e _ _ (.inr (zM hl)), ap2_dof c0]
    --> ⊢ (app c d (fun u => delta u l) fun y => app a b (timesx a b k) fun x => ψ x y) = …
    simp (disch := fun_prop) only [app_x hab hk, app_delta hl, mom2, mom_mul]
  --> k : ℕ;  hk : k < pp;  l : ℕ;  hl : l < pp - 1
  --> ⊢ ap2 z (fun u => delta u k) (timesx c d l) = mom2 a b c d k l fun x y => y * ψ x y
  · rw [e _ _ (.inr (zX hl)), ap2_dof c0]
    --> ⊢ (app c d (timesx c d l) fun y => app a b (fun u => delta u k) fun x => ψ x y) = …
    simp (disch := fun_prop) only [app_delta hk, app_x hcd hl, mom2, mom_mul]
  --> k : ℕ;  hk : k < pp;  l : ℕ;  hl : l < pp
  --> ⊢ (ap2 z (fun u => delta u k) fun u => delta u l) = mom2 a b c d k l ψ
  · rw [e _ _ (.inr (zM hl)), ap2_dof c0]
    --> ⊢ (app c d (fun u => delta u l) fun y => app a b (fun u => delta u k) fun x => ψ x y) = mom2 a b c d k l ψ
    simp only [app_delta hk, app_delta hl, mom2]

def gdof (x : ℕ) (f : ℝ → ℝ) : ℝ := dof (grid (x / (pp+1))) (grid (x / (pp+1) + 1)) (x % (pp+1)) f

/-- The global unknowns. Values at corners are not used. -/
def zz (ψ : ℝ → ℝ → ℝ) (α β : ℕ) : ℝ :=
  if α % (pp+1) = pp ∧ β % (pp+1) = pp then 0 else gdof β fun y => gdof α fun x => ψ x y

lemma divmod {n u : ℕ} (i : ℕ) (h : u < n) : (i * n + u) / n = i ∧ (i * n + u) % n = u :=
  (Nat.div_mod_unique (by omega)).2 ⟨by ring, h⟩

lemma gdof_glob (i u : ℕ) : gdof (glob i u) f = dof (grid i) (grid (i+1)) u f := by
  unfold glob gdof; split_ifs with h
  --> h : u ≤ pp
  --> ⊢ dof (grid ((i * (pp + 1) + u) / (pp + 1))) (grid ((i * (pp + 1) + u) / (pp + 1) + 1)) ((i * (pp + 1) + u) % (pp + 1)) f = dof (grid i) (grid (i + 1)) u f
  · simp only [divmod i (show u < pp + 1 by omega)]
  --> h : ¬u ≤ pp
  --> ⊢ dof (grid (((i + 1) * (pp + 1) + pp) / (pp + 1))) (grid (((i + 1) * (pp + 1) + pp) / (pp + 1) + 1)) (((i + 1) * (pp + 1) + pp) % (pp + 1)) f = dof (grid i) (grid (i + 1)) u f
  · simp only [divmod (i+1) (show pp < pp + 1 by omega)]
    --> ⊢ dof (grid (i + 1)) (grid (i + 1 + 1)) pp f = dof (grid i) (grid (i + 1)) u f
    simp (disch := omega) only [dof, if_neg, if_true]

lemma zz_glob (i j u w : ℕ) (h : u < pp ∨ w < pp) :
    zz ψ (glob i u) (glob j w) = dof2 (grid i) (grid (i+1)) (grid j) (grid (j+1)) u w ψ := by
  have e (i u : ℕ) (h : u < pp) : glob i u % (pp+1) ≠ pp := by
    rw [glob, if_pos h.le, (divmod i (show u < pp + 1 by omega)).2]; /-> ⊢ u ≠ pp -/ omega
  rw [zz, if_neg fun h' => h.elim (fun h => e _ _ h h'.1) (fun h => e _ _ h h'.2)]
  --> ⊢ (gdof (glob j w) fun y => gdof (glob i u) fun x => ψ x y) = …
  simp only [gdof_glob, dof2]

lemma sum_square (n : ℕ) (f : ℕ → ℝ) : ∑ u ∈ range (n*n), f u = ∑ u ∈ range n ×ˢ range n, f (u.1 * n + u.2) := by
  suffices ∀ m, ∑ u ∈ range (m*n), f u = ∑ i ∈ range m, ∑ u ∈ range n, f (i * n + u) by rw [this, sum_product]
  intro m
  --> m : ℕ
  induction m with
  --> ⊢ ∑ u ∈ range (0 * n), f u = ∑ i ∈ range 0, ∑ u ∈ range n, f (i * n + u)
  | zero => simp
  --> ih : ∑ u ∈ range (m * n), f u = ∑ i ∈ range m, ∑ u ∈ range n, f (i * n + u)
  --> ⊢ ∑ u ∈ range ((m + 1) * n), f u = ∑ i ∈ range (m + 1), ∑ u ∈ range n, f (i * n + u)
  | succ m ih => rw [Nat.succ_mul, sum_range_add, ih, sum_range_succ]

lemma push_sum {n m : ℕ} {inv : ℕ → ℕ} {x z : ℕ → ℝ} (h1 : ∀ a < n, inv a < m → x a = z (inv a))
    (h2 : ∀ u < m, z u = 0 ∨ ∑ a ∈ range n, (if inv a = u then 1 else 0 : ℕ) = 1) (g : ℕ → ℝ) :
    ∑ a ∈ range n, (if inv a < m then x a * g (inv a) else 0) = ∑ u ∈ range m, z u * g u := by
  trans ∑ a ∈ range n, ∑ u ∈ range m, ((if inv a = u then 1 else 0 : ℕ) : ℝ) * (z u * g u)
  --> ⊢ … = ∑ a ∈ range n, ∑ u ∈ range m, ↑(if inv a = u then 1 else 0) * (z u * g u)
  · refine sum_congr rfl fun a ha => ?_
    --> a : ℕ;  ha : a ∈ range n
    --> ⊢ (if inv a < m then x a * g (inv a) else 0) = ∑ u ∈ range m, ↑(if inv a = u then 1 else 0) * (z u * g u)
    by_cases h : inv a < m
    --> h : inv a < m
    · simp [h, h1 a (mem_range.1 ha) h]
    --> h : ¬inv a < m
    · simp [h]
  --> ⊢ ∑ a ∈ range n, ∑ u ∈ range m, ↑(if inv a = u then 1 else 0) * (z u * g u) = ∑ u ∈ range m, z u * g u
  · rw [sum_comm]
    --> ⊢ ∑ y ∈ range m, ∑ x ∈ range n, ↑(if inv x = y then 1 else 0) * (z y * g y) = ∑ u ∈ range m, z u * g u
    refine sum_congr rfl fun u hu => ?_
    --> u : ℕ;  hu : u ∈ range m  ⊢ ∑ x ∈ range n, ↑(if inv x = u then 1 else 0) * (z u * g u) = z u * g u
    rw [← sum_mul, ← Nat.cast_sum]
    --> ⊢ ↑(∑ x ∈ range n, if inv x = u then 1 else 0) * (z u * g u) = z u * g u
    rcases h2 u (mem_range.1 hu) with h | h <;> rw [h] <;> simp

lemma push_form {n m : ℕ} {inv : ℕ → ℕ} {x z : ℕ → ℝ} (h1 : ∀ a < n, inv a < m → x a = z (inv a))
    (h2 : ∀ u < m, z u = 0 ∨ ∑ a ∈ range n, (if inv a = u then 1 else 0 : ℕ) = 1) (A : ℕ → ℕ → ℝ) :
    ∑ a ∈ range n, ∑ b ∈ range n, x a * (if inv a < m ∧ inv b < m then A (inv a) (inv b) else 0) * x b =
      ∑ u ∈ range m, ∑ v ∈ range m, z u * A u v * z v := by
  have := push_sum h1 h2 fun u => ∑ v ∈ range m, z v * A u v
  --> this : (∑ a ∈ range n, if inv a < m then x a * ∑ v ∈ range m, z v * A (inv a) v else 0) = ∑ u ∈ range m, z u * ∑ v ∈ range m, z v * A u v
  refine Eq.trans (sum_congr rfl fun a _ => ?_) (this.trans (sum_congr rfl fun a _ => ?_))
  --> a : ℕ;  x✝ : a ∈ range n  ⊢ … = if inv a < m then x a * ∑ v ∈ range m, z v * A (inv a) v else 0
  · by_cases h : inv a < m
    --> h : inv a < m
    · rw [if_pos h, ← push_sum h1 h2, mul_sum]
      --> ⊢ … = ∑ i ∈ range n, x a * if inv i < m then x i * A (inv a) (inv i) else 0
      refine sum_congr rfl fun b _ => ?_
      --> b : ℕ;  x✝ : b ∈ range n  ⊢ … = x a * if inv b < m then x b * A (inv a) (inv b) else 0
      simp only [h, true_and]; /-> ⊢ (x a * if inv b < m then A (inv a) (inv b) else 0) * x b = … -/ split_ifs <;> ring
    --> h : ¬inv a < m
    · simp [h]
  --> a : ℕ;  x✝ : a ∈ range m  ⊢ z a * ∑ v ∈ range m, z v * A a v = ∑ v ∈ range m, z a * A a v * z v
  · rw [mul_sum]; /-> ⊢ ∑ i ∈ range m, z a * (z i * A a i) = ∑ v ∈ range m, z a * A a v * z v -/ exact sum_congr rfl fun _ _ => by ring

theorem sharp_count (hF : Facts) (s0 : 0 ≤ spr) {c : ℕ} (hc : c < 3) : BoxCount spr c lev (Numerics.count c) := by
  obtain ⟨⟨hp, hΛ, g0, hR⟩, hg, hat, hcov, hin, huse, hlab, hone, hpsd, -⟩ := hF
  --> hp : 2 ≤ pp;  hΛ : 1 ≤ lev;  g0 : grid 0 = 0;  hR : 3 * lev ≤ 2 * grid ng
  --> hg : ∀ i < ng, grid i < grid (i + 1) ∧ lev * (grid (i + 1) - grid i) ^ 2 ≤ (2 * ↑pp + 1) ^ 2
  --> hat : ∀ f < nc, cellat f 0 < ng ∧ cellat f 1 < ng
  --> hcov : ∀ i < ng, ∀ j < ng, covers i j = 1 ∨ covers i j = 0 ∧ lev ≤ grid i ^ 2 * grid j ^ 2 + spr * (grid i ^ 2 + grid j ^ 2)
  --> hin : ∀ t < nn, ∀ k < inputs t, input t k < nc + nn
  --> huse : ∀ f < nc + nn, (∑ t ∈ range nn, ∑ k ∈ range (inputs t), if input t k = f then 1 else 0) = 1
  --> hlab : ∀ c < 3, ∀ t < nn, ∀ k < inputs t + 1, ∀ a < Numerics.dim c t, ∀ d < 2, fsize (slot t k) ≤ within c t k a ∨ nodelabel c t a d = label (slot t k) (within c t k a) d
  --> hone : ∀ c < 3, ∀ t < nn, ∀ k < inputs t + 1, ∀ u < fsize (slot t k), vanishes c (label (slot t k) u 0) (label (slot t k) u 1) = 1 ∨ (∑ a ∈ range (Numerics.dim c t), if within c t k a = u then 1 else 0) = 1
  --> hpsd : ∀ c < 3, ∀ t < nn, Numerics.psd (Numerics.dim c t) fun a b => nodeform c t a b + ∑ r ∈ range (Numerics.rank c t), functional c (before c t + r) a * functional c (before c t + r) b
  replace hΛ := zero_le_one.trans hΛ
  --> hΛ : 0 ≤ lev
  refine ⟨grid ng, (_ : ℕ) × ℕ, (range nn).sigma fun t => range (Numerics.rank c t),
    fun i ψ => ∑ a ∈ range (Numerics.dim c i.1), functional c (before c i.1 + i.2) a *
      zz ψ (nodelabel c i.1 a 0) (nodelabel c i.1 a 1), hR, by simp [Numerics.count], ?_, ?_⟩
  --> ⊢ ∀ (i : (_ : ℕ) × ℕ), Lin ((fun i ψ => ∑ a ∈ range (Numerics.dim c i.fst), functional c (before c i.fst + i.snd) a * zz ψ (nodelabel c i.fst a 0) (nodelabel c i.fst a 1)) i)
  · intro i F G hF hG r
    --> i : (_ : ℕ) × ℕ;  F G : ℝ → ℝ → ℝ;  hF : Continuous fun p => F p.1 p.2
    --> hG : Continuous fun p => G p.1 p.2;  r : ℝ
    --> ⊢ (… i fun x y => r * F x y + G x y) = r * (fun i ψ => ∑ a ∈ range (Numerics.dim c i.fst), functional c (before c i.fst + i.snd) a * zz ψ (nodelabel c i.fst a 0) (nodelabel c i.fst a 1)) i F + (fun i ψ => ∑ a ∈ range (Numerics.dim c i.fst), functional c (before c i.fst + i.snd) a * zz ψ (nodelabel c i.fst a 0) (nodelabel c i.fst a 1)) i G
    have e (α β : ℕ) : zz (fun x y => r * F x y + G x y) α β = r * zz F α β + zz G α β := by
      unfold zz; split_ifs
      --> h✝ : α % (pp + 1) = pp ∧ β % (pp + 1) = pp  ⊢ 0 = r * 0 + 0
      · simp
      --> h✝ : ¬(α % (pp + 1) = pp ∧ β % (pp + 1) = pp)
      --> ⊢ (gdof β fun y => gdof α fun x => (fun x y => r * F x y + G x y) x y) = (r * gdof β fun y => gdof α fun x => F x y) + gdof β fun y => gdof α fun x => G x y
      · simp (disch := fun_prop) only [gdof, dof_add, dof_mul]
    simp only [e, mul_add, sum_add_distrib, mul_sum, mul_left_comm r]
  --> ⊢ ∀ (ψ ψx ψy : ℝ → ℝ → ℝ), C1 ψ ψx ψy → (c = 2 → ∀ (y : ℝ), ψ 0 y = 0) → (c ≠ 0 → ∀ (x : ℝ), ψ x 0 = 0) → (∀ i ∈ (range nn).sigma fun t => range (Numerics.rank c t), (fun i ψ => ∑ a ∈ range (Numerics.dim c i.fst), functional c (before c i.fst + i.snd) a * zz ψ (nodelabel c i.fst a 0) (nodelabel c i.fst a 1)) i ψ = 0) → 0 ≤ J2 0 (grid ng) 0 (grid ng) (dens spr lev ψ ψx ψy)
  intro ψ ψx ψy h bx by' hz
  --> ψ ψx ψy : ℝ → ℝ → ℝ;  h : C1 ψ ψx ψy;  bx : c = 2 → ∀ (y : ℝ), ψ 0 y = 0
  --> by' : c ≠ 0 → ∀ (x : ℝ), ψ x 0 = 0
  --> hz : ∀ i ∈ (range nn).sigma fun t => range (Numerics.rank c t), (fun i ψ => ∑ a ∈ range (Numerics.dim c i.fst), functional c (before c i.fst + i.snd) a * zz ψ (nodelabel c i.fst a 0) (nodelabel c i.fst a 1)) i ψ = 0
  let z (f u : ℕ) := zz ψ (label f u 0) (label f u 1)
  let Φ (f : ℕ) := ∑ u ∈ range (fsize f), ∑ v ∈ range (fsize f), z f u * form c f u v * z f v
  have hv (α β : ℕ) (hv : vanishes c α β = 1) : zz ψ α β = 0 := by
    have e (f : ℝ → ℝ) : gdof pp f = f 0 := by
      simp [gdof, dof, Nat.div_eq_of_lt, g0]
    unfold vanishes at hv; split_ifs at hv with hv'
    --> hv' : α % (pp + 1) = pp ∧ β % (pp + 1) = pp ∨ c = 2 ∧ α = pp ∨ c ≠ 0 ∧ β = pp;  hv : 1 = 1
    rcases hv' with h | ⟨h, rfl⟩ | ⟨h, rfl⟩
    --> h : α % (pp + 1) = pp ∧ β % (pp + 1) = pp
    · exact if_pos h
    --> h : c = 2  ⊢ zz ψ pp β = 0
    · simp only [zz, e, bx h]; /-> ⊢ (if pp % (pp + 1) = pp ∧ β % (pp + 1) = pp then 0 else gdof β fun y => 0) = 0 -/ simp only [gdof, dof_zero, ite_self]
    --> h : c ≠ 0  ⊢ zz ψ α pp = 0
    · simp only [zz, e, by' h]; /-> ⊢ (if α % (pp + 1) = pp ∧ pp % (pp + 1) = pp then 0 else gdof α fun x => 0) = 0 -/ simp only [gdof, dof_zero, ite_self]
  have node (t : ℕ) (ht : t < nn) : Φ (nc + t) ≤ ∑ k ∈ range (inputs t), Φ (input t k) := by
    let x (a : ℕ) := zz ψ (nodelabel c t a 0) (nodelabel c t a 1)
    have e (k : ℕ) (hk : k < inputs t + 1) : ∑ a ∈ range (Numerics.dim c t), ∑ b ∈ range (Numerics.dim c t),
        x a * piece c (slot t k) (within c t k a) (within c t k b) * x b = Φ (slot t k) :=
      push_form (inv := within c t k) (x := x) (z := z (slot t k))
        (fun a ha hw => congrArg₂ (zz ψ) ((hlab c hc t ht k hk a ha 0 (by omega)).resolve_left (by omega))
          ((hlab c hc t ht k hk a ha 1 (by omega)).resolve_left (by omega)))
        (fun u hu => (hone c hc t ht k hk u hu).imp_left (hv _ _)) _
    have h1 := hpsd c hc t ht x
    have h2 := quad_sos (range (Numerics.dim c t)) (range (Numerics.rank c t)) x (fun _ => 1) fun r => functional c (before c t + r)
    --> h2 : ∑ u ∈ range (Numerics.dim c t), ∑ v ∈ range (Numerics.dim c t), (x u * ∑ k ∈ range (Numerics.rank c t), 1 * functional c (before c t + k) u * functional c (before c t + k) v) * x v = ∑ k ∈ range (Numerics.rank c t), 1 * (∑ u ∈ range (Numerics.dim c t), functional c (before c t + k) u * x u) ^ 2
    simp only [one_mul] at h2
    --> h2 : ∑ x_1 ∈ range (Numerics.dim c t), ∑ x_2 ∈ range (Numerics.dim c t), (x x_1 * ∑ x ∈ range (Numerics.rank c t), functional c (before c t + x) x_1 * functional c (before c t + x) x_2) * x x_2 = ∑ x_1 ∈ range (Numerics.rank c t), (∑ u ∈ range (Numerics.dim c t), functional c (before c t + x_1) u * x u) ^ 2
    rw [sum_eq_zero (s := range (Numerics.rank c t)) fun r hr => pow_eq_zero_iff two_ne_zero |>.2
      (hz ⟨t, r⟩ (mem_sigma.2 ⟨mem_range.2 ht, hr⟩))] at h2
    --> h2 : ∑ x_1 ∈ range (Numerics.dim c t), ∑ x_2 ∈ range (Numerics.dim c t), (x x_1 * ∑ x ∈ range (Numerics.rank c t), functional c (before c t + x) x_1 * functional c (before c t + x) x_2) * x x_2 = 0
    simp only [mul_add, add_mul, sum_add_distrib, h2, add_zero, nodeform, mul_sub, sub_mul, sum_sub_distrib] at h1
    --> h1 : 0 ≤ ∑ x_1 ∈ range (Numerics.dim c t), ∑ x_2 ∈ range (Numerics.dim c t), (x x_1 * ∑ k ∈ range (inputs t), piece c (slot t (k + 1)) (within c t (k + 1) x_1) (within c t (k + 1) x_2)) * x x_2 - ∑ x_1 ∈ range (Numerics.dim c t), ∑ x_2 ∈ range (Numerics.dim c t), x x_1 * piece c (slot t 0) (within c t 0 x_1) (within c t 0 x_2) * x x_2
    rw [e 0 (by omega), sub_nonneg] at h1
    --> h1 : Φ (slot t 0) ≤ …
    refine h1.trans_eq ?_
    --> ⊢ ∑ x_1 ∈ range (Numerics.dim c t), ∑ x_2 ∈ range (Numerics.dim c t), (x x_1 * ∑ k ∈ range (inputs t), piece c (slot t (k + 1)) (within c t (k + 1) x_1) (within c t (k + 1) x_2)) * x x_2 = …
    simp only [mul_sum, sum_mul, sum_comm (t := range (inputs t))]
    --> ⊢ ∑ y ∈ range (inputs t), ∑ x_1 ∈ range (Numerics.dim c t), ∑ x_2 ∈ range (Numerics.dim c t), x x_1 * piece c (slot t (y + 1)) (within c t (y + 1) x_1) (within c t (y + 1) x_2) * x x_2 = …
    exact sum_congr rfl fun k hk => e (k+1) (by simpa using hk)
  have tot : 0 ≤ ∑ f ∈ range nc, Φ f := by
    have h1 := sum_le_sum fun t ht => node t (mem_range.1 ht)
    --> h1 : ∑ i ∈ range nn, Φ (nc + i) ≤ ∑ i ∈ range nn, ∑ k ∈ range (inputs i), Φ (input i k)
    have h2 : ∑ f ∈ range (nc + nn), Φ f = ∑ t ∈ range nn, ∑ k ∈ range (inputs t), Φ (input t k) := by
      trans ∑ f ∈ range (nc + nn), (∑ t ∈ range nn, ∑ k ∈ range (inputs t), if input t k = f then 1 else 0 : ℕ) * Φ f
      --> ⊢ ∑ f ∈ range (nc + nn), Φ f = ∑ f ∈ range (nc + nn), ↑(∑ t ∈ range nn, ∑ k ∈ range (inputs t), if input t k = f then 1 else 0) * Φ f
      · exact sum_congr rfl fun f hf => by rw [huse f (mem_range.1 hf)]; /-> f : ℕ;  hf : f ∈ range (nc + nn)  ⊢ Φ f = ↑1 * Φ f -/ simp
      --> ⊢ ∑ f ∈ range (nc + nn), ↑(∑ t ∈ range nn, ∑ k ∈ range (inputs t), if input t k = f then 1 else 0) * Φ f = …
      simp only [Nat.cast_sum, sum_mul, sum_comm (s := range (nc + nn))]
      --> ⊢ ∑ x ∈ range nn, ∑ y ∈ range (inputs x), ∑ x_1 ∈ range (nc + nn), ↑(if input x y = x_1 then 1 else 0) * Φ x_1 = …
      exact sum_congr rfl fun t ht => sum_congr rfl fun k hk => by simp [hin t (mem_range.1 ht) k (mem_range.1 hk)]
    rw [sum_range_add] at h2; /-> h2 : ∑ x ∈ range nc, Φ x + ∑ x ∈ range nn, Φ (nc + x) = ∑ t ∈ range nn, ∑ k ∈ range (inputs t), Φ (input t k) -/ linarith
  let Q (i j : ℕ) := J2 (grid i) (grid (i+1)) (grid j) (grid (j+1)) (dens spr lev ψ ψx ψy)
  have cell (f : ℕ) (hf : f < nc) : Φ f ≤ Q (cellat f 0) (cellat f 1) := by
    obtain ⟨a1, a2⟩ := hg _ (hat f hf).1
    --> a1 : grid (cellat f 0) < grid (cellat f 0 + 1)
    --> a2 : lev * (grid (cellat f 0 + 1) - grid (cellat f 0)) ^ 2 ≤ (2 * ↑pp + 1) ^ 2
    obtain ⟨b1, b2⟩ := hg _ (hat f hf).2
    --> b1 : grid (cellat f 1) < grid (cellat f 1 + 1)
    --> b2 : lev * (grid (cellat f 1 + 1) - grid (cellat f 1)) ^ 2 ≤ (2 * ↑pp + 1) ^ 2
    refine le_trans (le_of_eq ?_) (cell_ineq a1 b1 h hp hΛ s0 a2 b2)
    --> ⊢ Φ f = cellLow spr lev (grid (cellat f 0)) (grid (cellat f 0 + 1)) (grid (cellat f 1)) (grid (cellat f 1 + 1)) pp ψ ψx ψy
    rw [← cell_form h _ _ a1 b1 _ (zz_glob _ _)]
    --> ⊢ Φ f = ∑ u ∈ range (pp + 2) ×ˢ range (pp + 2), ∑ v ∈ range (pp + 2) ×ˢ range (pp + 2), zz ψ (glob (cellat f 0) u.1) (glob (cellat f 1) u.2) * cellform (cellat f 0) (cellat f 1) u.1 u.2 v.1 v.2 * zz ψ (glob (cellat f 0) v.1) (glob (cellat f 1) v.2)
    simp only [Φ, z, fsize, label, form, if_pos hf, sum_square]
    refine sum_congr rfl fun u hu => sum_congr rfl fun v hv => ?_
    --> u : ℕ × ℕ;  hu : u ∈ range (pp + 2) ×ˢ range (pp + 2);  v : ℕ × ℕ
    --> hv : v ∈ range (pp + 2) ×ˢ range (pp + 2)  ⊢ (long)
    simp only [divmod _ (mem_range.1 (mem_product.1 hu).2), divmod _ (mem_range.1 (mem_product.1 hv).2), if_true, one_ne_zero, if_false]
  have gpos (i : ℕ) (hi : i ≤ ng) : 0 ≤ grid i := by
    induction i with
    --> hi : 0 ≤ ng  ⊢ 0 ≤ grid 0
    | zero => exact g0.ge
    --> ih : i ≤ ng → 0 ≤ grid i;  hi : i + 1 ≤ ng  ⊢ 0 ≤ grid (i + 1)
    | succ i ih => exact (ih (by omega)).trans (hg i hi).1.le
  have e := J2_cells grid ng (h.dens spr lev)
  --> e : J2 (grid 0) (grid ng) (grid 0) (grid ng) (dens spr lev ψ ψx ψy) = ∑ i ∈ range ng, ∑ j ∈ range ng, J2 (grid i) (grid (i + 1)) (grid j) (grid (j + 1)) (dens spr lev ψ ψx ψy)
  rw [g0] at e
  --> e : J2 0 (grid ng) 0 (grid ng) (dens spr lev ψ ψx ψy) = …
  rw [e]
  --> ⊢ 0 ≤ ∑ i ∈ range ng, ∑ j ∈ range ng, J2 (grid i) (grid (i + 1)) (grid j) (grid (j + 1)) (dens spr lev ψ ψx ψy)
  refine (tot.trans (sum_le_sum fun f hf => cell f (mem_range.1 hf))).trans ?_
  --> ⊢ ∑ i ∈ range nc, Q (cellat i 0) (cellat i 1) ≤ …
  trans ∑ i ∈ range ng, ∑ j ∈ range ng, (covers i j : ℝ) * Q i j
  --> ⊢ ∑ i ∈ range nc, Q (cellat i 0) (cellat i 1) ≤ ∑ i ∈ range ng, ∑ j ∈ range ng, ↑(covers i j) * Q i j
  · simp only [covers, Nat.cast_sum, sum_mul, sum_comm (t := range nc)]
    --> ⊢ … ≤ ∑ y ∈ range nc, ∑ x ∈ range ng, ∑ x_1 ∈ range ng, ↑(if cellat y 0 = x ∧ cellat y 1 = x_1 then 1 else 0) * Q x x_1
    refine sum_le_sum fun f hf => ?_
    --> f : ℕ;  hf : f ∈ range nc
    --> ⊢ Q (cellat f 0) (cellat f 1) ≤ ∑ x ∈ range ng, ∑ x_1 ∈ range ng, ↑(if cellat f 0 = x ∧ cellat f 1 = x_1 then 1 else 0) * Q x x_1
    simp [ite_and, hat f (mem_range.1 hf)]
  --> ⊢ ∑ i ∈ range ng, ∑ j ∈ range ng, ↑(covers i j) * Q i j ≤ …
  refine sum_le_sum fun i hi => sum_le_sum fun j hj => ?_
  --> i : ℕ;  hi : i ∈ range ng;  j : ℕ;  hj : j ∈ range ng
  --> ⊢ ↑(covers i j) * Q i j ≤ J2 (grid i) (grid (i + 1)) (grid j) (grid (j + 1)) (dens spr lev ψ ψx ψy)
  rw [mem_range] at hi hj
  --> hi : i < ng;  hj : j < ng
  rcases hcov i hi j hj with h1 | ⟨h1, h2⟩
  --> h1 : covers i j = 1
  · simp [h1, Q]
  --> h1 : covers i j = 0;  h2 : lev ≤ grid i ^ 2 * grid j ^ 2 + spr * (grid i ^ 2 + grid j ^ 2)
  rw [h1, Nat.cast_zero, zero_mul]
  --> ⊢ 0 ≤ J2 (grid i) (grid (i + 1)) (grid j) (grid (j + 1)) (dens spr lev ψ ψx ψy)
  refine J_nonneg (hg j hj).1.le fun y hy => J_nonneg (hg i hi).1.le fun x hx => ?_
  --> y : ℝ;  hy : y ∈ Set.Icc (grid j) (grid (j + 1));  x : ℝ;  hx : x ∈ Set.Icc (grid i) (grid (i + 1))
  --> ⊢ 0 ≤ dens spr lev ψ ψx ψy x y
  have := gpos i hi.le; have := gpos j hj.le; have := hx.1; have := hy.1
  --> this✝² : 0 ≤ grid i;  this✝¹ : 0 ≤ grid j;  this✝ : grid i ≤ x;  this : grid j ≤ y
  have : 0 ≤ x^2 * y^2 + spr * (x^2 + y^2) - lev := sub_nonneg.2 (h2.trans (by gcongr))
  unfold dens; /-> ⊢ 0 ≤ ψx x y ^ 2 + ψy x y ^ 2 + (x ^ 2 * y ^ 2 + spr * (x ^ 2 + y ^ 2) - lev) * ψ x y ^ 2 -/ positivity

end YM
end

/-! ## Rough counts: Neumann bracketing with cosines -/
noncomputable section
namespace YM
open Finset MeasureTheory
open Numerics (spr rectangle excess shell height fits)

variable {a b c d : ℝ} {ψ ψx ψy : ℝ → ℝ → ℝ}

def ph (a b : ℝ) (n : ℤ) (x : ℝ) : ℝ := n * Real.pi / (b - a) * (x - a)
@[fun_prop] lemma ph_cont (n : ℤ) : Continuous (ph a b n) := by unfold ph; /-> ⊢ Continuous fun x => ↑n * Real.pi / (b - a) * (x - a) -/ fun_prop

/-- Parseval's identity for the extension of `f` by reflection with a factor `σ`. -/
lemma reflect_parseval (hab : a < b) {f : ℝ → ℝ} (hf : Continuous f) (σ : ℝ) :
    HasSum (fun n : ℤ => ((1 + σ) * J a b fun x => f x * Real.cos (ph a b n x))^2 + ((σ - 1) * J a b fun x => f x * Real.sin (ph a b n x))^2)
      (2 * (1 + σ^2) * (b - a) * J a b fun x => f x ^ 2) := by
  have h0 := sub_pos.2 hab
  --> h0 : 0 < b - a
  have hh : -(b-a) < b-a := by linarith
  let g (x : ℝ) : ℝ := if 0 < x then f (a + x) else σ * f (a - x)
  have split {X : Type} [NormedAddCommGroup X] [NormedSpace ℝ X] (Φ : ℝ → ℝ → X) (hΦ : Continuous fun p : ℝ × ℝ => Φ p.1 p.2) :
      IntervalIntegrable (fun x => Φ x (g x)) volume (-(b-a)) (b-a) ∧
      ∫ x in -(b-a)..b-a, Φ x (g x) = ∫ x in a..b, (Φ (a - x) (σ * f x) + Φ (x - a) (f x)) := by
    have e1 : Set.EqOn (fun x => Φ x (σ * f (a - x))) (fun x => Φ x (g x)) (Set.uIoc (-(b-a)) 0) := fun x hx => by
      --> x : ℝ;  hx : x ∈ Set.uIoc (-(b - a)) 0  ⊢ (fun x => Φ x (σ * f (a - x))) x = (fun x => Φ x (g x)) x
      rw [Set.uIoc_of_le (by linarith)] at hx; /-> hx : x ∈ Set.Ioc (-(b - a)) 0 -/ simp only [g, if_neg (not_lt.2 hx.2)]
    have e2 : Set.EqOn (fun x => Φ x (f (a + x))) (fun x => Φ x (g x)) (Set.uIoc 0 (b-a)) := fun x hx => by
      --> x : ℝ;  hx : x ∈ Set.uIoc 0 (b - a)  ⊢ (fun x => Φ x (f (a + x))) x = (fun x => Φ x (g x)) x
      rw [Set.uIoc_of_le h0.le] at hx; /-> hx : x ∈ Set.Ioc 0 (b - a) -/ simp only [g, if_pos hx.1]
    have i1 := (intervalIntegrable_congr (μ := volume) e1).1 (Continuous.intervalIntegrable (by fun_prop) _ _)
    --> i1 : IntervalIntegrable (fun x => Φ x (g x)) volume (-(b - a)) 0
    have i2 := (intervalIntegrable_congr (μ := volume) e2).1 (Continuous.intervalIntegrable (by fun_prop) _ _)
    --> i2 : IntervalIntegrable (fun x => Φ x (g x)) volume 0 (b - a)
    refine ⟨i1.trans i2, ?_⟩
    --> ⊢ ∫ (x : ℝ) in -(b - a)..b - a, Φ x (g x) = ∫ (x : ℝ) in a..b, Φ (a - x) (σ * f x) + Φ (x - a) (f x)
    rw [← intervalIntegral.integral_add_adjacent_intervals i1 i2, ← intervalIntegral.integral_congr_ae (.of_forall e1),
      ← intervalIntegral.integral_congr_ae (.of_forall e2),
      intervalIntegral.integral_add (Continuous.intervalIntegrable (by fun_prop) _ _) (Continuous.intervalIntegrable (by fun_prop) _ _)]
    --> ⊢ (∫ (x : ℝ) in -(b - a)..0, Φ x (σ * f (a - x))) + ∫ (x : ℝ) in 0..b - a, Φ x (f (a + x)) = (∫ (x : ℝ) in a..b, Φ (a - x) (σ * f x)) + ∫ (x : ℝ) in a..b, Φ (x - a) (f x)
    congr 1
    --> ⊢ ∫ (x : ℝ) in -(b - a)..0, Φ x (σ * f (a - x)) = ∫ (x : ℝ) in a..b, Φ (a - x) (σ * f x)
    · simpa using intervalIntegral.integral_comp_sub_left (a := -(b-a)) (b := 0) (fun x => Φ (a - x) (σ * f x)) a
    --> ⊢ ∫ (x : ℝ) in 0..b - a, Φ x (f (a + x)) = ∫ (x : ℝ) in a..b, Φ (x - a) (f x)
    · simpa using intervalIntegral.integral_comp_add_left (a := 0) (b := b-a) (fun x => Φ (x - a) (f x)) a
  obtain ⟨i1, e1⟩ := split (fun _ v => ‖(v : ℂ)‖^2) (by fun_prop)
  --> i1 : IntervalIntegrable (fun x => ‖↑(g x)‖ ^ 2) volume (-(b - a)) (b - a)
  --> e1 : ∫ (x : ℝ) in -(b - a)..b - a, ‖↑(g x)‖ ^ 2 = ∫ (x : ℝ) in a..b, ‖↑(σ * f x)‖ ^ 2 + ‖↑(f x)‖ ^ 2
  have mg : Measurable g := Measurable.ite measurableSet_Ioi (by fun_prop) (by fun_prop)
  have h := (hasSum_sq_fourierCoeffOn hh (f := fun x => (g x : ℂ))
    ((memLp_two_iff_integrable_sq_norm (Complex.measurable_ofReal.comp mg).aestronglyMeasurable).2 i1.1)).mul_left ((2 * (b-a))^2)
  --> h : HasSum (fun i => (2 * (b - a)) ^ 2 * ‖fourierCoeffOn hh (fun x => ↑(g x)) i‖ ^ 2) ((2 * (b - a)) ^ 2 * (b - a - -(b - a))⁻¹ • ∫ (x : ℝ) in -(b - a)..b - a, ‖↑(g x)‖ ^ 2)
  have e0 : b - a - -(b - a) = 2 * (b - a) := by ring
  rw [e1] at h
  --> h : HasSum … ((2 * (b - a)) ^ 2 * (b - a - -(b - a))⁻¹ • ∫ (x : ℝ) in a..b, ‖↑(σ * f x)‖ ^ 2 + ‖↑(f x)‖ ^ 2)
  have e2 (n : ℤ) : ∫ x in -(b-a)..b-a, fourier (-n) (x : AddCircle (b - a - -(b - a))) • (g x : ℂ) =
      ((1 + σ) * J a b fun x => f x * Real.cos (ph a b n x) : ℝ) + ((σ - 1) * J a b fun x => f x * Real.sin (ph a b n x) : ℝ) * Complex.I := by
    have e (x : ℝ) : fourier (-n) (x : AddCircle (b - a - -(b - a))) = Complex.exp ((-(n * Real.pi / (b - a) * x) : ℝ) * Complex.I) := by
      rw [fourier_coe_apply, e0]; congr 1; push_cast; /-> ⊢ 2 * ↑Real.pi * Complex.I * -↑n * ↑x / (2 * (↑b - ↑a)) = -(↑n * ↑Real.pi / (↑b - ↑a) * ↑x) * Complex.I -/ field_simp
    simp only [e]
    --> ⊢ ∫ (x : ℝ) in -(b - a)..b - a, Complex.exp (↑(-(↑n * Real.pi / (b - a) * x)) * Complex.I) • ↑(g x) = …
    rw [(split (fun x v => Complex.exp ((-(n * Real.pi / (b - a) * x) : ℝ) * Complex.I) • (v : ℂ)) (by fun_prop)).2, ← J_mul, ← J_mul, J, J,
      ← intervalIntegral.integral_ofReal, ← intervalIntegral.integral_ofReal, ← intervalIntegral.integral_mul_const,
      ← intervalIntegral.integral_add (Continuous.intervalIntegrable (by fun_prop) _ _) (Continuous.intervalIntegrable (by fun_prop) _ _)]
    --> ⊢ ∫ (x : ℝ) in a..b, Complex.exp (↑(-(↑n * Real.pi / (b - a) * (a - x))) * Complex.I) • ↑(σ * f x) + Complex.exp (↑(-(↑n * Real.pi / (b - a) * (x - a))) * Complex.I) • ↑(f x) = ∫ (x : ℝ) in a..b, ↑((1 + σ) * (f x * Real.cos (ph a b n x))) + ↑((σ - 1) * (f x * Real.sin (ph a b n x))) * Complex.I
    congr 1; funext x
    --> x : ℝ
    --> ⊢ Complex.exp (↑(-(↑n * Real.pi / (b - a) * (a - x))) * Complex.I) • ↑(σ * f x) + Complex.exp (↑(-(↑n * Real.pi / (b - a) * (x - a))) * Complex.I) • ↑(f x) = ↑((1 + σ) * (f x * Real.cos (ph a b n x))) + ↑((σ - 1) * (f x * Real.sin (ph a b n x))) * Complex.I
    rw [show -(n * Real.pi / (b - a) * (a - x)) = ph a b n x by unfold ph; ring, ← ph]
    --> ⊢ Complex.exp (↑(ph a b n x) * Complex.I) • ↑(σ * f x) + Complex.exp (↑(-ph a b n x) * Complex.I) • ↑(f x) = …
    simp only [Complex.exp_mul_I]; simp; /-> ⊢ (Complex.cos ↑(ph a b n x) + Complex.sin ↑(ph a b n x) * Complex.I) * (↑σ * ↑(f x)) + (Complex.cos ↑(ph a b n x) + -(Complex.sin ↑(ph a b n x) * Complex.I)) * ↑(f x) = (1 + ↑σ) * (↑(f x) * Complex.cos ↑(ph a b n x)) + (↑σ - 1) * (↑(f x) * Complex.sin ↑(ph a b n x)) * Complex.I -/ ring
  have e3 : ∫ x in a..b, (‖((σ * f x : ℝ) : ℂ)‖^2 + ‖(f x : ℂ)‖^2) = (1 + σ^2) * J a b fun x => f x ^ 2 := by
    rw [← J_mul]; /-> ⊢ ∫ (x : ℝ) in a..b, ‖↑(σ * f x)‖ ^ 2 + ‖↑(f x)‖ ^ 2 = J a b fun x => (1 + σ ^ 2) * f x ^ 2 -/ exact J_congr fun x => by simp only [Complex.norm_real, Real.norm_eq_abs, sq_abs]; /-> x : ℝ  ⊢ (σ * f x) ^ 2 + f x ^ 2 = (1 + σ ^ 2) * f x ^ 2 -/ ring
  simp only [fourierCoeffOn_eq_integral, e2, e3] at h
  --> h : HasSum (fun i => (2 * (b - a)) ^ 2 * ‖(1 / (b - a - -(b - a))) • (↑((1 + σ) * J a b fun x => f x * Real.cos (ph a b i x)) + ↑((σ - 1) * J a b fun x => f x * Real.sin (ph a b i x)) * Complex.I)‖ ^ 2) ((2 * (b - a)) ^ 2 * (b - a - -(b - a))⁻¹ • ((1 + σ ^ 2) * J a b fun x => f x ^ 2))
  simp only [norm_smul, mul_pow _ ‖_‖, Complex.sq_norm, Complex.normSq_add_mul_I, Real.norm_eq_abs, sq_abs, e0, smul_eq_mul] at h
  --> h : HasSum (fun i => (2 * (b - a)) ^ 2 * ((1 / (2 * (b - a))) ^ 2 * (… ^ 2 + … ^ 2))) ((2 * (b - a)) ^ 2 * ((2 * (b - a))⁻¹ * …))
  refine (congrArg₂ (fun f a => HasSum f a) (funext fun n => ?_) ?_).mp h <;> field_simp

def Frame (a b : ℝ) (w : ℤ → ℝ → ℝ) : Prop := (∀ n, Continuous (w n)) ∧
  ∀ f : ℝ → ℝ, Continuous f → HasSum (fun n => (J a b fun x => f x * w n x)^2) ((b - a) * J a b fun x => f x ^ 2)

def cosw (a b : ℝ) (n : ℤ) (x : ℝ) : ℝ := Real.cos (ph a b n x)
def sinw (a b : ℝ) (n : ℤ) (x : ℝ) : ℝ := Real.sin (ph a b n x)
@[fun_prop] lemma cosw_cont (n : ℤ) : Continuous (cosw a b n) := by unfold cosw; /-> ⊢ Continuous fun x => Real.cos (ph a b n x) -/ fun_prop
@[fun_prop] lemma sinw_cont (n : ℤ) : Continuous (sinw a b n) := by unfold sinw; /-> ⊢ Continuous fun x => Real.sin (ph a b n x) -/ fun_prop

lemma cos_frame (hab : a < b) : Frame a b (cosw a b) := ⟨cosw_cont, fun f hf =>
  (congrArg₂ (fun f a => HasSum f a) (funext fun n => by unfold cosw; ring) (by ring)).mp ((reflect_parseval hab hf 1).div_const 4)⟩
lemma sin_frame (hab : a < b) : Frame a b (sinw a b) := ⟨sinw_cont, fun f hf =>
  (congrArg₂ (fun f a => HasSum f a) (funext fun n => by unfold sinw; ring) (by ring)).mp ((reflect_parseval hab hf (-1)).div_const 4)⟩

def co2 (a b c d : ℝ) (u v : ℝ → ℝ) (F : ℝ → ℝ → ℝ) : ℝ := J c d fun y => (J a b fun x => F x y * u x) * v y

lemma Frame.prod {u v : ℤ → ℝ → ℝ} (hu : Frame a b u) (hv : Frame c d v) {F : ℝ → ℝ → ℝ} (hF : Continuous fun p : ℝ × ℝ => F p.1 p.2) :
    HasSum (fun n : ℤ × ℤ => co2 a b c d (u n.1) (v n.2) F ^ 2) ((d - c) * ((b - a) * J2 a b c d fun x y => F x y ^ 2)) := by
  have cm (n : ℤ) : Continuous fun y => J a b fun x => F x y * u n x := by have := hu.1 n; /-> this : Continuous (u n) -/ fun_prop
  have h1 (n : ℤ) := hv.2 _ (cm n)
  --> h1 : ∀ (n : ℤ), HasSum (fun n_1 => (J c d fun x => (J a b fun x_1 => F x_1 x * u n x_1) * v n_1 x) ^ 2) ((d - c) * J c d fun x => (J a b fun x_1 => F x_1 x * u n x_1) ^ 2)
  have h2 (y : ℝ) := hu.2 (fun x => F x y) (by fun_prop)
  --> h2 : ∀ (y : ℝ), HasSum (fun n => (J a b fun x => F x y * u n x) ^ 2) ((b - a) * J a b fun x => F x y ^ 2)
  have h3 : HasSum (fun n => J c d fun y => (J a b fun x => F x y * u n x)^2) (J c d fun y => (b - a) * J a b fun x => F x y ^ 2) :=
    intervalIntegral.hasSum_integral_of_dominated_convergence (fun n y => (J a b fun x => F x y * u n x)^2)
      (fun n => ((cm n).pow 2).aestronglyMeasurable) (fun n => .of_forall fun y _ => by simp) (.of_forall fun y _ => (h2 y).summable)
      (by simp only [(h2 _).tsum_eq]; exact Continuous.intervalIntegrable (by fun_prop) _ _) (.of_forall fun y _ => h2 y)
  rw [J_mul] at h3
  --> h3 : HasSum … ((b - a) * J c d fun y => J a b fun x => F x y ^ 2)
  replace h3 := h3.mul_left (d - c)
  --> h3 : HasSum (fun i => (d - c) * J c d fun y => (J a b fun x => F x y * u i x) ^ 2) ((d - c) * …)
  have h4 : Summable fun n : ℤ × ℤ => co2 a b c d (u n.1) (v n.2) F ^ 2 :=
    (summable_prod_of_nonneg fun _ => sq_nonneg _).2 ⟨fun n => (h1 n).summable, h3.summable.congr fun n => (h1 n).tsum_eq.symm⟩
  exact h4.hasSum_iff.2 ((h4.hasSum.prod_fiberwise h1).unique h3)

lemma sin_parts (hab : a < b) {f f' : ℝ → ℝ} (hf : ∀ x, HasDerivAt f (f' x) x) (hf' : Continuous f') (n : ℤ) :
    (J a b fun x => f' x * sinw a b n x) = -(n * Real.pi / (b - a)) * J a b fun x => f x * cosw a b n x := by
  have := cont_of_deriv hf
  --> this : Continuous f
  have h := J_deriv (a := a) (b := b) (f' := fun x => f' x * sinw a b n x + n * Real.pi / (b - a) * (f x * cosw a b n x))
    (fun x => ((hf x).fun_mul (((hasDerivAt_id' x).sub_const a).const_mul (n * Real.pi / (b - a))).sin).congr_deriv
      (by simp only [sinw, cosw, ph]; ring)) (by fun_prop)
  --> h : (J a b fun x => f' x * sinw a b n x + ↑n * Real.pi / (b - a) * (f x * cosw a b n x)) = f b * Real.sin (↑n * Real.pi / (b - a) * (b - a)) - f a * Real.sin (↑n * Real.pi / (b - a) * (a - a))
  rw [J_add (by fun_prop) (by fun_prop), J_mul, div_mul_cancel₀ _ (sub_pos.2 hab).ne', Real.sin_int_mul_pi] at h
  --> h : ((J a b fun x => f' x * sinw a b n x) + ↑n * Real.pi / (b - a) * J a b fun x => f x * cosw a b n x) = f b * 0 - …
  simp only [sub_self, mul_zero, Real.sin_zero] at h; /-> h : ((J a b fun x => f' x * sinw a b n x) + ↑n * Real.pi / (b - a) * J a b fun x => f x * cosw a b n x) = 0 -/ linarith

/-- At most `N` linear conditions make `G` of the density of `H - Λ` nonnegative. -/
def Few (Λ N : ℝ) (G : (ℝ → ℝ → ℝ) → ℝ) : Prop :=
  ∃ (ι : Type) (S : Finset ι) (ℓ : ι → (ℝ → ℝ → ℝ) → ℝ), S.card ≤ N ∧ (∀ i, Lin (ℓ i)) ∧
    ∀ ψ ψx ψy, C1 ψ ψx ψy → (∀ i ∈ S, ℓ i ψ = 0) → 0 ≤ G (dens spr Λ ψ ψx ψy)

lemma Few.add {Λ N N' : ℝ} {G G' : (ℝ → ℝ → ℝ) → ℝ} (h : Few Λ N G) (h' : Few Λ N' G') : Few Λ (N + N') fun F => G F + G' F := by
  obtain ⟨ι, S, ℓ, h1, h2, h3⟩ := h
  --> ι : Type;  S : Finset ι;  ℓ : ι → (ℝ → ℝ → ℝ) → ℝ;  h1 : ↑(#S) ≤ N;  h2 : ∀ (i : ι), Lin (ℓ i)
  --> h3 : ∀ (ψ ψx ψy : ℝ → ℝ → ℝ), C1 ψ ψx ψy → (∀ i ∈ S, ℓ i ψ = 0) → 0 ≤ G (dens spr Λ ψ ψx ψy)
  obtain ⟨ι', S', ℓ', h1', h2', h3'⟩ := h'
  --> ι' : Type;  S' : Finset ι';  ℓ' : ι' → (ℝ → ℝ → ℝ) → ℝ;  h1' : ↑(#S') ≤ N'
  --> h2' : ∀ (i : ι'), Lin (ℓ' i)
  --> h3' : ∀ (ψ ψx ψy : ℝ → ℝ → ℝ), C1 ψ ψx ψy → (∀ i ∈ S', ℓ' i ψ = 0) → 0 ≤ G' (dens spr Λ ψ ψx ψy)
  exact ⟨ι ⊕ ι', S.disjSum S', Sum.elim ℓ ℓ', by simpa using add_le_add h1 h1', Sum.forall.2 ⟨h2, h2'⟩, fun ψ ψx ψy h hz =>
    add_nonneg (h3 _ _ _ h fun i hi => hz (.inl i) (by simpa)) (h3' _ _ _ h fun i hi => hz (.inr i) (by simpa))⟩

lemma dens_corner (s0 : 0 ≤ spr) (Λ : ℝ) {x y : ℝ} (ha : 0 ≤ a) (hc : 0 ≤ c) (hx : a ≤ x) (hy : c ≤ y) :
    ψx x y ^ 2 + ψy x y ^ 2 + -excess Λ a c * ψ x y ^ 2 ≤ dens spr Λ ψ ψx ψy x y := by
  rw [dens, excess, neg_sub]; /-> ⊢ ψx x y ^ 2 + ψy x y ^ 2 + (a ^ 2 * c ^ 2 + spr * (a ^ 2 + c ^ 2) - Λ) * ψ x y ^ 2 ≤ ψx x y ^ 2 + ψy x y ^ 2 + (x ^ 2 * y ^ 2 + spr * (x ^ 2 + y ^ 2) - Λ) * ψ x y ^ 2 -/ gcongr

lemma rect_few (s0 : 0 ≤ spr) (Λ : ℝ) (ha : 0 ≤ a) (hab : a < b) (hc : 0 ≤ c) (hcd : c < d) :
    Few Λ (rectangle (b - a) (d - c) (excess Λ a c)) (J2 a b c d) := by
  have w0 := sub_pos.2 hab; have w1 := sub_pos.2 hcd
  --> w0 : 0 < b - a;  w1 : 0 < d - c
  set e := excess Λ a c
  --> ⊢ Few Λ (rectangle (b - a) (d - c) e) (J2 a b c d)
  obtain ⟨K, K', hK, hK', hN⟩ : ∃ K K' : ℕ, e ≤ (K * Real.pi / (b-a))^2 ∧ e ≤ (K' * Real.pi / (d-c))^2 ∧
      (#{k ∈ range K ×ˢ range K' | ((k.1 : ℕ) * Real.pi / (b-a))^2 + ((k.2 : ℕ) * Real.pi / (d-c))^2 < e} : ℝ) ≤ rectangle (b - a) (d - c) e := by
    unfold rectangle; split_ifs with h
    --> h : e ≤ (↑(Numerics.waves (b - a) e) * Real.pi / (b - a)) ^ 2 ∧ e ≤ (↑(Numerics.waves (d - c) e) * Real.pi / (d - c)) ^ 2
    --> ⊢ ∃ K K', e ≤ (↑K * Real.pi / (b - a)) ^ 2 ∧ e ≤ (↑K' * Real.pi / (d - c)) ^ 2 ∧ … ≤ ↑(∑ k ∈ range (Numerics.waves (b - a) e), ∑ l ∈ range (Numerics.waves (d - c) e), if (↑k * Real.pi / (b - a)) ^ 2 + (↑l * Real.pi / (d - c)) ^ 2 < e then 1 else 0)
    · exact ⟨_, _, h.1, h.2, by rw [card_filter, sum_product]⟩
    --> h : ¬(e ≤ (↑(Numerics.waves (b - a) e) * Real.pi / (b - a)) ^ 2 ∧ e ≤ (↑(Numerics.waves (d - c) e) * Real.pi / (d - c)) ^ 2)
    --> ⊢ ∃ K K', e ≤ (↑K * Real.pi / (b - a)) ^ 2 ∧ e ≤ (↑K' * Real.pi / (d - c)) ^ 2 ∧ … ≤ ((b - a) * √e / Real.pi + 1) * ((d - c) * √e / Real.pi + 1)
    have key (w : ℝ) (hw : 0 < w) : e ≤ (⌈w * √e / Real.pi⌉₊ * Real.pi / w)^2 := by
      refine (Real.sqrt_le_iff.1 ?_).2
      --> ⊢ √e ≤ ↑⌈w * √e / Real.pi⌉₊ * Real.pi / w
      rw [le_div_iff₀' hw, ← div_le_iff₀ Real.pi_pos]; /-> ⊢ w * √e / Real.pi ≤ ↑⌈w * √e / Real.pi⌉₊ -/ exact Nat.le_ceil _
    refine ⟨_, _, key _ w0, key _ w1, (Nat.cast_le.2 (card_filter_le _ _)).trans ?_⟩
    --> ⊢ ↑(#(range ⌈(b - a) * √e / Real.pi⌉₊ ×ˢ range ⌈(d - c) * √e / Real.pi⌉₊)) ≤ …
    simp only [card_product, card_range, Nat.cast_mul]
    --> ⊢ ↑⌈(b - a) * √e / Real.pi⌉₊ * ↑⌈(d - c) * √e / Real.pi⌉₊ ≤ …
    gcongr <;> exact (Nat.ceil_lt_add_one (by positivity)).le
  refine ⟨ℕ × ℕ, _, fun k => co2 a b c d (cosw a b k.1) (cosw c d k.2), hN, fun k F G hF hG r => ?_, fun ψ ψx ψy h hz => ?_⟩
  --> k : ℕ × ℕ;  F G : ℝ → ℝ → ℝ;  hF : Continuous fun p => F p.1 p.2;  hG : Continuous fun p => G p.1 p.2
  --> r : ℝ
  --> ⊢ ((fun k => co2 a b c d (cosw a b ↑k.1) (cosw c d ↑k.2)) k fun x y => r * F x y + G x y) = r * (fun k => co2 a b c d (cosw a b ↑k.1) (cosw c d ↑k.2)) k F + (fun k => co2 a b c d (cosw a b ↑k.1) (cosw c d ↑k.2)) k G
  · simp (disch := fun_prop) only [co2, add_mul, mul_assoc, J_add, J_mul]
  --> ψ ψx ψy : ℝ → ℝ → ℝ;  h : C1 ψ ψx ψy
  --> hz : ∀ i ∈ {k ∈ range K ×ˢ range K' | (↑k.1 * Real.pi / (b - a)) ^ 2 + (↑k.2 * Real.pi / (d - c)) ^ 2 < e}, (fun k => co2 a b c d (cosw a b ↑k.1) (cosw c d ↑k.2)) i ψ = 0
  --> ⊢ 0 ≤ J2 a b c d (dens spr Λ ψ ψx ψy)
  have c0 := h.c; have cx := h.cx; have cy := h.cy
  --> c0 : Continuous fun p => ψ p.1 p.2;  cx : Continuous fun p => ψx p.1 p.2
  --> cy : Continuous fun p => ψy p.1 p.2
  have sw (u v : ℝ → ℝ) (F : ℝ → ℝ → ℝ) (hu : Continuous u) (hv : Continuous v) (hF : Continuous fun p : ℝ × ℝ => F p.1 p.2) :
      co2 a b c d u v F = co2 c d a b v u fun x y => F y x := by
    have e (a b c d : ℝ) (u v : ℝ → ℝ) (F : ℝ → ℝ → ℝ) : co2 a b c d u v F = J2 a b c d fun x y => F x y * u x * v y := by
      simp only [co2, J2, J, intervalIntegral.integral_mul_const]
    rw [e, e, J2_swap hab.le hcd.le (by fun_prop)]; /-> ⊢ (J2 c d a b fun x y => F y x * u y * v x) = J2 c d a b fun x y => F y x * v x * u y -/ simp only [mul_right_comm _ (v _)]
  have ex (n m : ℤ) : co2 a b c d (sinw a b n) (cosw c d m) ψx = -(n * Real.pi / (b - a)) * co2 a b c d (cosw a b n) (cosw c d m) ψ := by
    have (y : ℝ) := sin_parts (f' := fun x => ψx x y) hab (h.dx y) (by fun_prop) n
    --> this : ∀ (y : ℝ), (J a b fun x => ψx x y * sinw a b n x) = -(↑n * Real.pi / (b - a)) * J a b fun x => ψ x y * cosw a b n x
    simp only [co2, this, mul_assoc, J_mul]
  have ey (n m : ℤ) : co2 a b c d (cosw a b n) (sinw c d m) ψy = -(m * Real.pi / (d - c)) * co2 a b c d (cosw a b n) (cosw c d m) ψ := by
    have (x : ℝ) := sin_parts (f' := fun y => ψy x y) hcd (h.dy x) (by fun_prop) m
    --> this : ∀ (x : ℝ), (J c d fun x_1 => ψy x x_1 * sinw c d m x_1) = -(↑m * Real.pi / (d - c)) * J c d fun x_1 => ψ x x_1 * cosw c d m x_1
    rw [sw _ _ _ (cosw_cont n) (sinw_cont m) cy, sw _ _ _ (cosw_cont n) (cosw_cont m) c0]
    --> ⊢ (co2 c d a b (sinw c d m) (cosw a b n) fun x y => ψy y x) = -(↑m * Real.pi / (d - c)) * co2 c d a b (cosw c d m) (cosw a b n) fun x y => ψ y x
    simp only [co2, this, mul_assoc, J_mul]
  have h1 := ((((sin_frame hab).prod (cos_frame hcd) cx).add ((cos_frame hab).prod (sin_frame hcd) cy)).sub
    (((cos_frame hab).prod (cos_frame hcd) c0).mul_left e)).nonneg fun ⟨n, m⟩ => by
      --> x✝ : ℤ × ℤ;  n m : ℤ
      --> ⊢ 0 ≤ co2 a b c d (sinw a b (n, m).1) (cosw c d (n, m).2) ψx ^ 2 + co2 a b c d (cosw a b (n, m).1) (sinw c d (n, m).2) ψy ^ 2 - e * co2 a b c d (cosw a b (n, m).1) (cosw c d (n, m).2) ψ ^ 2
      simp only [ex, ey, mul_pow (-_), neg_sq, ← add_mul, ← sub_mul]
      --> ⊢ 0 ≤ (-(↑n * Real.pi / (b - a)) * co2 a b c d (cosw a b n) (cosw c d m) ψ) ^ 2 + (-(↑m * Real.pi / (d - c)) * co2 a b c d (cosw a b n) (cosw c d m) ψ) ^ 2 - e * co2 a b c d (cosw a b n) (cosw c d m) ψ ^ 2
      by_cases hl : (n * Real.pi / (b-a))^2 + (m * Real.pi / (d-c))^2 < e
      --> hl : (↑n * Real.pi / (b - a)) ^ 2 + (↑m * Real.pi / (d - c)) ^ 2 < e
      · have ab (a b : ℝ) (n : ℤ) : cosw a b n.natAbs = cosw a b n := by
          obtain ⟨k, rfl | rfl⟩ := n.eq_nat_or_neg <;> funext x <;> simp [cosw, ph, neg_div]
        have sq (n : ℤ) (w : ℝ) : (n.natAbs * Real.pi / w)^2 = (n * Real.pi / w)^2 := by
          obtain ⟨k, rfl | rfl⟩ := n.eq_nat_or_neg <;> simp [neg_div]
        rw [← sq n, ← sq m] at hl
        --> hl : (↑n.natAbs * Real.pi / (b - a)) ^ 2 + (↑m.natAbs * Real.pi / (d - c)) ^ 2 < e
        have lt {k K : ℕ} {w : ℝ} (hw : 0 < w) (h : (k * Real.pi / w)^2 < (K * Real.pi / w)^2) : k ∈ range K := by
          rw [mem_range]; contrapose! h; /-> h : K ≤ k  ⊢ (↑K * Real.pi / w) ^ 2 ≤ (↑k * Real.pi / w) ^ 2 -/ gcongr
        have := hz (n.natAbs, m.natAbs) (mem_filter.2 ⟨mem_product.2 ⟨lt w0 (by linarith [sq_nonneg (m.natAbs * Real.pi / (d-c))]),
          lt w1 (by linarith [sq_nonneg (n.natAbs * Real.pi / (b-a))])⟩, hl⟩)
        --> this : (fun k => co2 a b c d (cosw a b ↑k.1) (cosw c d ↑k.2)) (n.natAbs, m.natAbs) ψ = 0
        simp only [ab] at this; /-> this : co2 a b c d (cosw a b n) (cosw c d m) ψ = 0 -/ simp [this]
      --> hl : ¬(↑n * Real.pi / (b - a)) ^ 2 + (↑m * Real.pi / (d - c)) ^ 2 < e
      · linarith [mul_le_mul_of_nonneg_right (not_lt.1 hl) (sq_nonneg (co2 a b c d (cosw a b n) (cosw c d m) ψ))]
  --> h1 : 0 ≤ (d - c) * ((b - a) * J2 a b c d fun x y => ψx x y ^ 2) + (d - c) * ((b - a) * J2 a b c d fun x y => ψy x y ^ 2) - e * ((d - c) * ((b - a) * J2 a b c d fun x y => ψ x y ^ 2))
  have h2 : J2 a b c d (fun x y => ψx x y ^ 2 + ψy x y ^ 2 + -e * ψ x y ^ 2) ≤ J2 a b c d (dens spr Λ ψ ψx ψy) := by
    have := h.dens spr Λ
    --> this : Continuous fun p => dens spr Λ ψ ψx ψy p.1 p.2
    exact J_mono hcd.le (by fun_prop) (by unfold dens; fun_prop) fun y hy => J_mono hab.le (by fun_prop) (by unfold dens; /-> y : ℝ;  hy : y ∈ Set.Icc c d  ⊢ Continuous fun x => ψx x y ^ 2 + ψy x y ^ 2 + (x ^ 2 * y ^ 2 + spr * (x ^ 2 + y ^ 2) - Λ) * ψ x y ^ 2 -/ fun_prop)
      fun x hx => dens_corner s0 Λ ha hc hx.1 hy.1
  simp (disch := fun_prop) only [J2_add, J2_mul] at h2
  --> h2 : (((J2 a b c d fun x y => ψx x y ^ 2) + J2 a b c d fun x y => ψy x y ^ 2) + -e * J2 a b c d fun x y => ψ x y ^ 2) ≤ J2 a b c d (dens spr Λ ψ ψx ψy)
  exact le_trans (nonneg_of_mul_nonneg_right (a := (d-c) * (b-a)) (by linarith) (by positivity)) h2

theorem rough_count (s0 : 0 ≤ spr) (c : ℕ) {Λ : ℝ}
    (h : 0 < shell Λ 0 ∧ 3 * Λ ≤ 2 * shell Λ 14 ∧ ∀ i < 14, fits Λ (shell Λ i) (shell Λ (i+1)) = 1) : BoxCount spr c Λ (Numerics.rough Λ) := by
  have key (n : ℕ) (hn : n ≤ 14) : Few Λ (rectangle (shell Λ 0 - 0) (shell Λ 0 - 0) (excess Λ 0 0) +
      ∑ i ∈ range n, Numerics.ring Λ (shell Λ i) (shell Λ (i+1))) (J2 0 (shell Λ n) 0 (shell Λ n)) := by
    induction n with
    --> hn : 0 ≤ 14  ⊢ Few Λ (… + ∑ i ∈ range 0, …) (J2 0 (shell Λ 0) 0 (shell Λ 0))
    | zero => rw [sum_range_zero, add_zero]; /-> ⊢ Few Λ (rectangle (shell Λ 0 - 0) (shell Λ 0 - 0) (excess Λ 0 0)) (J2 0 (shell Λ 0) 0 (shell Λ 0)) -/ exact rect_few s0 Λ le_rfl h.1 le_rfl h.1
    | succ n ih =>
      --> ih : n ≤ 14 → Few Λ (rectangle (shell Λ 0 - 0) (shell Λ 0 - 0) (excess Λ 0 0) + ∑ i ∈ range n, Numerics.ring Λ (shell Λ i) (shell Λ (i + 1))) (J2 0 (shell Λ n) 0 (shell Λ n))
      --> hn : n + 1 ≤ 14  ⊢ Few Λ (… + ∑ i ∈ range (n + 1), …) (J2 0 (shell Λ (n + 1)) 0 (shell Λ (n + 1)))
      obtain ⟨tu, v0, vt, he⟩ := (Ne.ite_eq_left_iff one_ne_zero).1 (h.2.2 n hn)
      --> tu : shell Λ n < shell Λ (n + 1);  v0 : 0 < height Λ (shell Λ n)
      --> vt : height Λ (shell Λ n) ≤ shell Λ n;  he : excess Λ (shell Λ n) (height Λ (shell Λ n)) ≤ 0
      have t0 := v0.le.trans vt
      --> t0 : 0 ≤ shell Λ n
      obtain ⟨ι, S, ℓ, h1, h2, h3⟩ := (ih (by omega)).add ((rect_few s0 Λ t0 tu le_rfl v0).add (rect_few s0 Λ le_rfl v0 t0 tu))
      --> ι : Type;  S : Finset ι;  ℓ : ι → (ℝ → ℝ → ℝ) → ℝ
      --> h1 : ↑(#S) ≤ rectangle (shell Λ 0 - 0) (shell Λ 0 - 0) (excess Λ 0 0) + ∑ i ∈ range n, Numerics.ring Λ (shell Λ i) (shell Λ (i + 1)) + (rectangle (shell Λ (n + 1) - shell Λ n) (height Λ (shell Λ n) - 0) (excess Λ (shell Λ n) 0) + rectangle (height Λ (shell Λ n) - 0) (shell Λ (n + 1) - shell Λ n) (excess Λ 0 (shell Λ n)))
      --> h2 : ∀ (i : ι), Lin (ℓ i)
      --> h3 : ∀ (ψ ψx ψy : ℝ → ℝ → ℝ), C1 ψ ψx ψy → (∀ i ∈ S, ℓ i ψ = 0) → 0 ≤ (fun F => J2 0 (shell Λ n) 0 (shell Λ n) F + (J2 (shell Λ n) (shell Λ (n + 1)) 0 (height Λ (shell Λ n)) F + J2 0 (height Λ (shell Λ n)) (shell Λ n) (shell Λ (n + 1)) F)) (dens spr Λ ψ ψx ψy)
      rw [sum_range_succ, ← add_assoc]
      --> ⊢ Few Λ (… + ∑ x ∈ range n, Numerics.ring Λ (shell Λ x) (shell Λ (x + 1)) + Numerics.ring Λ (shell Λ n) (shell Λ (n + 1))) …
      refine ⟨ι, S, ℓ, h1, h2, fun ψ ψx ψy h hz => (h3 ψ ψx ψy h hz).trans ?_⟩
      --> ψ ψx ψy : ℝ → ℝ → ℝ;  h : C1 ψ ψx ψy;  hz : ∀ i ∈ S, ℓ i ψ = 0
      --> ⊢ (fun F => J2 0 (shell Λ n) 0 (shell Λ n) F + (J2 (shell Λ n) (shell Λ (n + 1)) 0 (height Λ (shell Λ n)) F + J2 0 (height Λ (shell Λ n)) (shell Λ n) (shell Λ (n + 1)) F)) (dens spr Λ ψ ψx ψy) ≤ J2 0 (shell Λ (n + 1)) 0 (shell Λ (n + 1)) (dens spr Λ ψ ψx ψy)
      clear h1 h3 ih
      generalize shell Λ n = t at *; generalize shell Λ (n+1) = u at *; generalize height Λ t = v at *
      --> t : ℝ;  t0 : 0 ≤ t;  u : ℝ;  tu : t < u;  v : ℝ;  v0 : 0 < v;  vt : v ≤ t;  he : excess Λ t v ≤ 0
      --> ⊢ (fun F => J2 0 t 0 t F + (J2 t u 0 v F + J2 0 v t u F)) (dens spr Λ ψ ψx ψy) ≤ J2 0 u 0 u (dens spr Λ ψ ψx ψy)
      have pos {a b c d : ℝ} (a' c' : ℝ) (ha : 0 ≤ a') (hc : 0 ≤ c') (h1 : a' ≤ a) (h2 : c' ≤ c) (hab : a ≤ b) (hcd : c ≤ d) (he : excess Λ a' c' ≤ 0) :
          0 ≤ J2 a b c d (dens spr Λ ψ ψx ψy) := J_nonneg hcd fun y hy => J_nonneg hab fun x hx =>
        le_trans (by have := neg_nonneg.2 he; positivity) (dens_corner s0 Λ ha hc (h1.trans hx.1) (h2.trans hy.1))
      have p1 := pos t v t0 v0.le le_rfl le_rfl tu.le vt he
      --> p1 : 0 ≤ J2 t u v t (dens spr Λ ψ ψx ψy)
      have p2 := pos v t v0.le t0 le_rfl le_rfl (vt.trans tu.le) tu.le (by unfold excess at *; /-> he : Λ - (t ^ 2 * v ^ 2 + spr * (t ^ 2 + v ^ 2)) ≤ 0;  pos : ∀ {a b c d : ℝ} (a' c' : ℝ), 0 ≤ a' → 0 ≤ c' → a' ≤ a → c' ≤ c → a ≤ b → c ≤ d → Λ - (a' ^ 2 * c' ^ 2 + spr * (a' ^ 2 + c' ^ 2)) ≤ 0 → 0 ≤ J2 a b c d (dens spr Λ ψ ψx ψy)  ⊢ Λ - (v ^ 2 * t ^ 2 + spr * (v ^ 2 + t ^ 2)) ≤ 0 -/ linarith)
      --> p2 : 0 ≤ J2 v u t u (dens spr Λ ψ ψx ψy)
      have cd := h.dens spr Λ
      --> cd : Continuous fun p => dens spr Λ ψ ψx ψy p.1 p.2
      generalize dens spr Λ ψ ψx ψy = F at *
      --> F : ℝ → ℝ → ℝ
      --> pos : ∀ {a b c d : ℝ} (a' c' : ℝ), 0 ≤ a' → 0 ≤ c' → a' ≤ a → c' ≤ c → a ≤ b → c ≤ d → excess Λ a' c' ≤ 0 → 0 ≤ J2 a b c d F
      --> p1 : 0 ≤ J2 t u v t F;  p2 : 0 ≤ J2 v u t u F;  cd : Continuous fun p => F p.1 p.2
      --> ⊢ (fun F => J2 0 t 0 t F + (J2 t u 0 v F + J2 0 v t u F)) F ≤ J2 0 u 0 u F
      have sx (m c d : ℝ) : J2 0 u c d F = J2 0 m c d F + J2 m u c d F := by
        unfold J2; rw [← J_add (by fun_prop) (by fun_prop)]; /-> ⊢ (J c d fun y => J 0 u fun x => F x y) = J c d fun x => (J 0 m fun x_1 => F x_1 x) + J m u fun x_1 => F x_1 x -/ exact J_congr fun y => J_split m (by fun_prop)
      have sy (m e c d : ℝ) : J2 c d 0 e F = J2 c d 0 m F + J2 c d m e F := J_split m (by fun_prop)
      linarith [sy t u 0 u, sx t 0 t, sx v t u, sy v t t u]
  obtain ⟨ι, S, ℓ, h1, h2, h3⟩ := key 14 le_rfl
  --> ι : Type;  S : Finset ι;  ℓ : ι → (ℝ → ℝ → ℝ) → ℝ
  --> h1 : ↑(#S) ≤ rectangle (shell Λ 0 - 0) (shell Λ 0 - 0) (excess Λ 0 0) + ∑ i ∈ range 14, Numerics.ring Λ (shell Λ i) (shell Λ (i + 1))
  --> h2 : ∀ (i : ι), Lin (ℓ i)
  --> h3 : ∀ (ψ ψx ψy : ℝ → ℝ → ℝ), C1 ψ ψx ψy → (∀ i ∈ S, ℓ i ψ = 0) → 0 ≤ J2 0 (shell Λ 14) 0 (shell Λ 14) (dens spr Λ ψ ψx ψy)
  exact ⟨_, ι, S, ℓ, h.2.1, h1, h2, fun ψ ψx ψy h _ _ => h3 ψ ψx ψy h⟩

end YM
end

/-! ## Temple's inequality and Peierls' inequality, on finite-dimensional subspaces -/
noncomputable section
namespace YM
open Finset
open scoped RealInnerProductSpace

variable {E : Type} [NormedAddCommGroup E] [InnerProductSpace ℝ E]

/-- `H` has at most `N` eigenvalues below `Λ` in `S`. -/
def Cnt (H : E →ₗ[ℝ] E) (S : Submodule ℝ E) (Λ N : ℝ) : Prop :=
  ∃ (ι : Type) (s : Finset ι) (ℓ : ι → E →ₗ[ℝ] ℝ), s.card ≤ N ∧ ∀ f ∈ S, (∀ i ∈ s, ℓ i f = 0) → Λ * ⟪f, f⟫ ≤ ⟪H f, f⟫

/-- `S` has an approximate eigenvector of energy `e`. -/
def Tri (H : E →ₗ[ℝ] E) (S : Submodule ℝ E) (e κ γ : ℝ) : Prop :=
  ∃ f ∈ S, ⟪H f - e • f, H f - e • f⟫ + γ * |⟪H f - e • f, f⟫| < κ * ⟪f, f⟫

/-- Consecutive intervals that each contain an eigenvalue. -/
def Chain (H : E →ₗ[ℝ] E) (S : Submodule ℝ E) (N : ℕ) (t : ℕ → ℝ) : Prop :=
  ∀ k < N, t k < t (k+1) ∧ ∃ f ∈ S, ⟪H f - t k • f, H f - t (k+1) • f⟫ < 0

variable {H : E →ₗ[ℝ] E} {S W : Submodule ℝ E}

lemma Tri.between {e κ γ l u : ℝ} (h : Tri H S e κ γ) (h1 : κ ≤ (e - l) * (u - e)) (h2 : |2 * e - l - u| ≤ γ) :
    ∃ f ∈ S, ⟪H f - l • f, H f - u • f⟫ < 0 := by
  obtain ⟨f, hf, h⟩ := h
  --> f : E;  hf : f ∈ S;  h : ⟪H f - e • f, H f - e • f⟫ + γ * |⟪H f - e • f, f⟫| < κ * ⟪f, f⟫
  refine ⟨f, hf, ?_⟩
  --> ⊢ ⟪H f - l • f, H f - u • f⟫ < 0
  have e1 (l : ℝ) : H f - l • f = (H f - e • f) + (e - l) • f := by module
  rw [e1 l, e1 u]; generalize H f - e • f = r at *
  --> r : E;  h : ⟪r, r⟫ + γ * |⟪r, f⟫| < κ * ⟪f, f⟫;  e1 : ∀ (l : ℝ), H f - l • f = r + (e - l) • f
  --> ⊢ ⟪r + (e - l) • f, r + (e - u) • f⟫ < 0
  simp only [inner_add_left, inner_add_right, real_inner_smul_left, real_inner_smul_right, real_inner_comm r f]
  --> ⊢ ⟪r, r⟫ + (e - l) * ⟪r, f⟫ + ((e - u) * ⟪r, f⟫ + (e - u) * ((e - l) * ⟪f, f⟫)) < 0
  have h3 := mul_le_mul_of_nonneg_right h1 (real_inner_self_nonneg (x := f))
  --> h3 : κ * ⟪f, f⟫ ≤ (e - l) * (u - e) * ⟪f, f⟫
  have h4 := (le_abs_self _).trans ((abs_mul _ ⟪r, f⟫).trans_le (mul_le_mul_of_nonneg_right h2 (abs_nonneg _)))
  --> h4 : (2 * e - l - u) * ⟪r, f⟫ ≤ γ * |⟪r, f⟫|
  linarith

structure Eig (H : E →ₗ[ℝ] E) (W : Submodule ℝ E) {n : ℕ} (v : Fin n → E) (μ : Fin n → ℝ) : Prop where
  on : Orthonormal ℝ v
  mem : ∀ i, v i ∈ W
  eig : ∀ f ∈ W, ∀ i, ⟪v i, H f⟫ = μ i * ⟪v i, f⟫
  full : ∀ f ∈ W, ∀ g, ⟪g, f⟫ = ∑ i, ⟪v i, g⟫ * ⟪v i, f⟫

lemma exists_eig (hH : H.IsSymmetric) (W : Submodule ℝ E) [FiniteDimensional ℝ W] :
    ∃ (n : ℕ) (v : Fin n → E) (μ : Fin n → ℝ), Eig H W v μ := by
  let A : W →ₗ[ℝ] W := W.orthogonalProjectionOnto.toLinearMap ∘ₗ H ∘ₗ W.subtype
  have e (f g : W) : ⟪A f, g⟫ = ⟪H f, (g : E)⟫ := by simp [A]
  have hA : A.IsSymmetric := fun f g => by rw [e, ← real_inner_comm f, e, hH, real_inner_comm]
  let b := hA.eigenvectorBasis rfl
  refine ⟨_, fun i => b i, hA.eigenvalues rfl, b.orthonormal.comp_linearIsometry W.subtypeₗᵢ, fun i => (b i).2, ?_, ?_⟩
  --> ⊢ ∀ f ∈ W, ∀ (i : Fin (Module.finrank ℝ ↥W)), ⟪↑(b i), H f⟫ = hA.eigenvalues ⋯ i * ⟪↑(b i), f⟫
  · intro f hf i
    --> f : E;  hf : f ∈ W;  i : Fin (Module.finrank ℝ ↥W)
    rw [← hH, ← e (b i) ⟨f, hf⟩, hA.apply_eigenvectorBasis]
    --> ⊢ ⟪↑(hA.eigenvalues ⋯ i) • (hA.eigenvectorBasis ⋯) i, ⟨f, hf⟩⟫ = hA.eigenvalues ⋯ i * ⟪↑(b i), f⟫
    exact real_inner_smul_left _ _ _
  --> ⊢ ∀ f ∈ W, ∀ (g : E), ⟪g, f⟫ = ∑ i, ⟪↑(b i), g⟫ * ⟪↑(b i), f⟫
  · intro f hf g
    --> f : E;  hf : f ∈ W;  g : E
    have := congrArg (fun x : W => ⟪g, (x : E)⟫) (b.sum_repr' ⟨f, hf⟩)
    --> this : ⟪g, ↑(∑ i, ⟪b i, ⟨f, hf⟩⟫ • b i)⟫ = ⟪g, ↑⟨f, hf⟩⟫
    simp only [Submodule.coe_sum, Submodule.coe_smul, inner_sum, real_inner_smul_right, Submodule.coe_inner] at this
    --> this : ∑ x, ⟪↑(b x), f⟫ * ⟪g, ↑(b x)⟫ = ⟪g, f⟫
    rw [← this]; /-> ⊢ ∑ x, ⟪↑(b x), f⟫ * ⟪g, ↑(b x)⟫ = ∑ i, ⟪↑(b i), g⟫ * ⟪↑(b i), f⟫ -/ exact sum_congr rfl fun i _ => by rw [mul_comm, real_inner_comm]

variable {n : ℕ} {v : Fin n → E} {μ : Fin n → ℝ}

lemma Eig.temple (h : Eig H W v μ) {f : E} (hf : f ∈ W) {l u : ℝ} (hlu : l < u)
    (hn : ⟪H f - l • f, H f - u • f⟫ < 0) : ∃ i, l < μ i ∧ μ i < u := by
  by_contra! hc
  --> hc : ∀ (i : Fin n), l < μ i → u ≤ μ i  ⊢ False
  have h1 := h.on.sum_inner_products_le (s := univ) (H f)
  --> h1 : ∑ i, ‖⟪v i, H f⟫‖ ^ 2 ≤ ‖H f‖ ^ 2
  simp only [Real.norm_eq_abs, sq_abs, ← real_inner_self_eq_norm_sq (H f), h.eig f hf] at h1
  --> h1 : ∑ x, (μ x * ⟪v x, f⟫) ^ 2 ≤ ⟪H f, H f⟫
  have h2 : 0 ≤ ∑ i, ((μ i * ⟪v i, f⟫)^2 - (l + u) * (μ i * ⟪v i, f⟫ * ⟪v i, f⟫) + l * u * (⟪v i, f⟫ * ⟪v i, f⟫)) := by
    refine sum_nonneg fun i _ => ?_
    --> i : Fin n;  x✝ : i ∈ univ
    --> ⊢ 0 ≤ (μ i * ⟪v i, f⟫) ^ 2 - (l + u) * (μ i * ⟪v i, f⟫ * ⟪v i, f⟫) + l * u * (⟪v i, f⟫ * ⟪v i, f⟫)
    have : 0 ≤ (μ i - l) * (μ i - u) := by
      rcases lt_or_ge l (μ i) with h | h
      --> h : l < μ i
      · nlinarith [hc i h]
      --> h : μ i ≤ l
      · nlinarith
    linarith [mul_nonneg this (sq_nonneg ⟪v i, f⟫)]
  have h3 := h.full f hf (H f)
  --> h3 : ⟪H f, f⟫ = ∑ i, ⟪v i, H f⟫ * ⟪v i, f⟫
  simp only [h.eig f hf] at h3
  --> h3 : ⟪H f, f⟫ = ∑ x, μ x * ⟪v x, f⟫ * ⟪v x, f⟫
  rw [sum_add_distrib, sum_sub_distrib, ← mul_sum, ← mul_sum, ← h3, ← h.full f hf f] at h2
  --> h2 : 0 ≤ ∑ x, (μ x * ⟪v x, f⟫) ^ 2 - (l + u) * ⟪H f, f⟫ + l * u * ⟪f, f⟫
  simp only [inner_sub_left, inner_sub_right, real_inner_smul_left, real_inner_smul_right, real_inner_comm (H f) f] at hn
  --> hn : ⟪H f, H f⟫ - l * ⟪H f, f⟫ - (u * ⟪H f, f⟫ - u * (l * ⟪f, f⟫)) < 0
  linarith

lemma Eig.count (h : Eig H W v μ) (hW : W ≤ S) {Λ N : ℝ} (hc : Cnt H S Λ N) : (#{i | μ i < Λ} : ℝ) ≤ N := by
  classical
  obtain ⟨ι, s, ℓ, hs, hc⟩ := hc
  --> ι : Type;  s : Finset ι;  ℓ : ι → E →ₗ[ℝ] ℝ;  hs : ↑(#s) ≤ N
  --> hc : ∀ f ∈ S, (∀ i ∈ s, (ℓ i) f = 0) → Λ * ⟪f, f⟫ ≤ ⟪H f, f⟫
  refine le_trans (Nat.cast_le.2 ?_) hs
  --> ⊢ #{i | μ i < Λ} ≤ #s
  have li : LinearIndependent ℝ fun (i : {i // μ i < Λ}) (j : s) => ℓ j (v i) := by
    rw [Fintype.linearIndependent_iff]
    --> ⊢ ∀ (g : { i // μ i < Λ } → ℝ), (∑ i, g i • fun j => (ℓ ↑j) (v ↑i)) = 0 → ∀ (i : { i // μ i < Λ }), g i = 0
    intro c hz
    --> c : { i // μ i < Λ } → ℝ;  hz : (∑ i, c i • fun j => (ℓ ↑j) (v ↑i)) = 0
    --> ⊢ ∀ (i : { i // μ i < Λ }), c i = 0
    have hf : ∑ i, c i • v i ∈ W := W.sum_mem fun i _ => W.smul_mem _ (h.mem i)
    have h1 := hc _ (hW hf) fun j hj => by simpa using congrFun hz ⟨j, hj⟩
    --> h1 : Λ * ⟪∑ i, c i • v ↑i, ∑ i, c i • v ↑i⟫ ≤ ⟪H (∑ i, c i • v ↑i), ∑ i, c i • v ↑i⟫
    have h2 (i : {i // μ i < Λ}) : ⟪v i, ∑ i, c i • v i⟫ = c i :=
      (h.on.comp _ Subtype.val_injective).inner_right_fintype c i
    rw [← real_inner_comm (H _), sum_inner, sum_inner, mul_sum] at h1
    --> h1 : ∑ i, Λ * ⟪c i • v ↑i, ∑ i, c i • v ↑i⟫ ≤ ∑ i, ⟪c i • v ↑i, H (∑ i, c i • v ↑i)⟫
    simp only [real_inner_smul_left, h.eig _ hf, h2] at h1
    --> h1 : ∑ x, Λ * (c x * c x) ≤ ∑ x, c x * (μ ↑x * c x)
    by_contra! hne
    --> hne : ∃ i, c i ≠ 0  ⊢ False
    obtain ⟨i, hi⟩ := hne
    --> i : { i // μ i < Λ };  hi : c i ≠ 0
    refine not_lt.2 h1 (sum_lt_sum (fun j _ => ?_) ⟨i, mem_univ _, ?_⟩)
    --> j : { i // μ i < Λ };  x✝ : j ∈ univ  ⊢ c j * (μ ↑j * c j) ≤ Λ * (c j * c j)
    · nlinarith [j.2, mul_self_nonneg (c j)]
    --> ⊢ c i * (μ ↑i * c i) < Λ * (c i * c i)
    · nlinarith [i.2, mul_self_pos.2 hi]
  simpa [Fintype.card_subtype] using li.fintype_card_le_finrank

/-- Any finitely many states of `S` lie in a subspace with `N` different eigenvectors, the `k`-th with an eigenvalue in `I k`. -/
def Located (H : E →ₗ[ℝ] E) (S : Submodule ℝ E) {N : ℕ} (I : Fin N → ℝ → Prop) : Prop :=
  ∀ (m : ℕ) (ψ : Fin m → E), (∀ k, ψ k ∈ S) → ∃ (W : Submodule ℝ E) (n : ℕ) (v : Fin n → E) (μ : Fin n → ℝ) (j : Fin N → Fin n),
    W ≤ S ∧ (∀ k, ψ k ∈ W) ∧ Eig H W v μ ∧ j.Injective ∧ ∀ k, I k (μ (j k))

lemma Chain.located (hH : H.IsSymmetric) {N : ℕ} {t : ℕ → ℝ} (h : Chain H S N t) :
    Located H S fun (k : Fin N) x => t k < x ∧ x < t (k+1) ∧ x < t N := by
  intro m ψ hψ
  --> m : ℕ;  ψ : Fin m → E;  hψ : ∀ (k : Fin m), ψ k ∈ S
  --> ⊢ ∃ W n v μ j, W ≤ S ∧ (∀ (k : Fin m), ψ k ∈ W) ∧ Eig H W v μ ∧ Function.Injective j ∧ ∀ (k : Fin N), (fun k x => t ↑k < x ∧ x < t (↑k + 1) ∧ x < t N) k (μ (j k))
  choose hlt f hS hf using fun k : Fin N => h k k.2
  --> hlt : ∀ (k : Fin N), t ↑k < t (↑k + 1);  f : Fin N → E;  hS : ∀ (k : Fin N), f k ∈ S
  --> hf : ∀ (k : Fin N), ⟪H (f k) - t ↑k • f k, H (f k) - t (↑k + 1) • f k⟫ < 0
  let W := Submodule.span ℝ (Set.range ψ ∪ Set.range f)
  have : FiniteDimensional ℝ W := FiniteDimensional.span_of_finite ℝ (Set.toFinite _)
  obtain ⟨n, v, μ, he⟩ := exists_eig hH W
  --> n : ℕ;  v : Fin n → E;  μ : Fin n → ℝ;  he : Eig H W v μ
  choose j hj using fun k => he.temple (Submodule.subset_span (.inr ⟨k, rfl⟩)) (hlt k) (hf k)
  --> j : Fin N → Fin n;  hj : ∀ (k : Fin N), t ↑k < μ (j k) ∧ μ (j k) < t (↑k + 1)
  have mono (a b : ℕ) (hab : a ≤ b) (hb : b ≤ N) : t a ≤ t b := by
    induction b, hab using Nat.le_induction with
    --> hb : a ≤ N  ⊢ t a ≤ t a
    | base => rfl
    --> ih : b ≤ N → t a ≤ t b;  hb : b + 1 ≤ N  ⊢ t a ≤ t (b + 1)
    | succ b _ ih => exact (ih (by omega)).trans (h b hb).1.le
  refine ⟨W, n, v, μ, j, Submodule.span_le.2 (Set.union_subset (Set.range_subset_iff.2 hψ) (Set.range_subset_iff.2 hS)),
    fun k => Submodule.subset_span (.inl ⟨k, rfl⟩), he, ?_, fun k => ⟨(hj k).1, (hj k).2, (hj k).2.trans_le (mono _ _ k.2 le_rfl)⟩⟩
  --> ⊢ Function.Injective j
  exact Function.Injective.of_comp (f := μ) (StrictMono.injective fun a b hab =>
    ((hj a).2.trans_le (mono _ _ hab b.2.le)).trans (hj b).1)

lemma Located.union {S₁ S₂ : Submodule ℝ E} {N₁ N₂ : ℕ} {I₁ : Fin N₁ → ℝ → Prop} {I₂ : Fin N₂ → ℝ → Prop}
    (h₁ : Located H S₁ I₁) (h₂ : Located H S₂ I₂) (hH : H.IsSymmetric) (l₁ : S₁ ≤ S) (l₂ : S₂ ≤ S)
    (dec : ∀ f ∈ S, ∃ g ∈ S₁, ∃ g' ∈ S₂, g + g' = f) (orth : ∀ f ∈ S₁, ∀ g ∈ S₂, ⟪f, g⟫ = 0 ∧ ⟪f, H g⟫ = 0) :
    Located H S (Fin.append I₁ I₂) := by
  intro m ψ hψ
  --> m : ℕ;  ψ : Fin m → E;  hψ : ∀ (k : Fin m), ψ k ∈ S
  --> ⊢ ∃ W n v μ j, W ≤ S ∧ (∀ (k : Fin m), ψ k ∈ W) ∧ Eig H W v μ ∧ Function.Injective j ∧ ∀ (k : Fin (N₁ + N₂)), Fin.append I₁ I₂ k (μ (j k))
  choose g hg g' hg' e using fun k => dec _ (hψ k)
  --> g : Fin m → E;  hg : ∀ (k : Fin m), g k ∈ S₁;  g' : Fin m → E;  hg' : ∀ (k : Fin m), g' k ∈ S₂
  --> e : ∀ (k : Fin m), g k + g' k = ψ k
  obtain ⟨W, n, v, μ, j, hW, hm, he, hi, hj⟩ := h₁ m g hg
  --> W : Submodule ℝ E;  n : ℕ;  v : Fin n → E;  μ : Fin n → ℝ;  j : Fin N₁ → Fin n;  hW : W ≤ S₁
  --> hm : ∀ (k : Fin m), g k ∈ W;  he : Eig H W v μ;  hi : Function.Injective j
  --> hj : ∀ (k : Fin N₁), I₁ k (μ (j k))
  obtain ⟨W', n', v', μ', j', hW', hm', he', hi', hj'⟩ := h₂ m g' hg'
  --> W' : Submodule ℝ E;  n' : ℕ;  v' : Fin n' → E;  μ' : Fin n' → ℝ;  j' : Fin N₂ → Fin n';  hW' : W' ≤ S₂
  --> hm' : ∀ (k : Fin m), g' k ∈ W';  he' : Eig H W' v' μ';  hi' : Function.Injective j'
  --> hj' : ∀ (k : Fin N₂), I₂ k (μ' (j' k))
  have o {f g : E} (hf : f ∈ W) (hg : g ∈ W') := orth f (hW hf) g (hW' hg)
  --> o : ∀ {f g : E}, f ∈ W → g ∈ W' → ⟪f, g⟫ = 0 ∧ ⟪f, H g⟫ = 0
  have o' {f g : E} (hf : f ∈ W) (hg : g ∈ W') : ⟪g, f⟫ = 0 ∧ ⟪g, H f⟫ = 0 := by
    rw [real_inner_comm f, real_inner_comm (H f), hH]; /-> ⊢ ⟪f, g⟫ = 0 ∧ ⟪f, H g⟫ = 0 -/ exact o hf hg
  have ne (i : Fin n) (k : Fin n') : Fin.castAdd n' i ≠ Fin.natAdd n k := by simp [Fin.ext_iff]; /-> ⊢ ¬↑i = n + ↑k -/ omega
  refine ⟨W ⊔ W', n + n', Fin.append v v', Fin.append μ μ', finSumFinEquiv ∘ Sum.map j j' ∘ finSumFinEquiv.symm,
    sup_le (hW.trans l₁) (hW'.trans l₂), fun k => e k ▸ Submodule.add_mem_sup (hm k) (hm' k), ⟨?_, fun i => ?_, fun f hf i => ?_, fun f hf x => ?_⟩,
    (Equiv.injective _).comp ((hi.sumMap hi').comp (Equiv.injective _)), fun k => ?_⟩
  --> ⊢ Orthonormal ℝ (Fin.append v v')
  · refine orthonormal_iff_ite.2 fun i k => ?_
    --> i k : Fin (n + n')  ⊢ ⟪Fin.append v v' i, Fin.append v v' k⟫ = if i = k then 1 else 0
    induction i using Fin.addCases <;> induction k using Fin.addCases <;>
      simp [orthonormal_iff_ite.1 he.on, orthonormal_iff_ite.1 he'.on, o (he.mem _) (he'.mem _), o' (he.mem _) (he'.mem _), ne, (ne _ _).symm]
  --> i : Fin (n + n')  ⊢ Fin.append v v' i ∈ W ⊔ W'
  · induction i using Fin.addCases
    --> i✝ : Fin n  ⊢ Fin.append v v' (Fin.castAdd n' i✝) ∈ W ⊔ W'
    · simpa using Submodule.mem_sup_left (he.mem _)
    --> i✝ : Fin n'  ⊢ Fin.append v v' (Fin.natAdd n i✝) ∈ W ⊔ W'
    · simpa using Submodule.mem_sup_right (he'.mem _)
  --> f : E;  hf : f ∈ W ⊔ W';  i : Fin (n + n')
  --> ⊢ ⟪Fin.append v v' i, H f⟫ = Fin.append μ μ' i * ⟪Fin.append v v' i, f⟫
  · obtain ⟨a, ha, b, hb, rfl⟩ := Submodule.mem_sup.1 hf
    --> a : E;  ha : a ∈ W;  b : E;  hb : b ∈ W';  hf : a + b ∈ W ⊔ W'
    --> ⊢ ⟪Fin.append v v' i, H (a + b)⟫ = Fin.append μ μ' i * ⟪Fin.append v v' i, a + b⟫
    induction i using Fin.addCases <;> simp [inner_add_right, he.eig a ha, he'.eig b hb, o (he.mem _) hb, o' ha (he'.mem _)]
  --> f : E;  hf : f ∈ W ⊔ W';  x : E  ⊢ ⟪x, f⟫ = ∑ i, ⟪Fin.append v v' i, x⟫ * ⟪Fin.append v v' i, f⟫
  · obtain ⟨a, ha, b, hb, rfl⟩ := Submodule.mem_sup.1 hf
    --> a : E;  ha : a ∈ W;  b : E;  hb : b ∈ W';  hf : a + b ∈ W ⊔ W'
    --> ⊢ ⟪x, a + b⟫ = ∑ i, ⟪Fin.append v v' i, x⟫ * ⟪Fin.append v v' i, a + b⟫
    simp [Fin.sum_univ_add, inner_add_right, he.full a ha x, he'.full b hb x, o (he.mem _) hb, o' ha (he'.mem _)]
  --> k : Fin (N₁ + N₂)
  --> ⊢ Fin.append I₁ I₂ k (Fin.append μ μ' ((⇑finSumFinEquiv ∘ Sum.map j j' ∘ ⇑finSumFinEquiv.symm) k))
  · induction k using Fin.addCases <;> simp [hj, hj']

lemma tail_sum {Λ T : ℝ} (hΛ : 1 ≤ Λ) (hT : 0 < T) (h : ∀ x : ℝ, 2 ≤ x → (#{i | μ i < x} : ℝ) ≤ x^3) :
    ∑ i with ¬ μ i < Λ, Real.exp (-μ i / T) ≤ 3 * (Λ + 6 * T + 1)^3 * Real.exp (-Λ / T) := by
  let g (i : Fin n) := ⌊(μ i - Λ) / T⌋₊
  set A := Λ + 6 * T + 1 with hA
  --> ⊢ ∑ i with ¬μ i < Λ, Real.exp (-μ i / T) ≤ 3 * A ^ 3 * Real.exp (-Λ / T)
  have A0 : 0 < A := by linarith
  rw [← sum_fiberwise_of_maps_to (t := univ.image g) (g := g) (by simp)]
  --> ⊢ ∑ j ∈ image g univ, ∑ i ∈ {i | ¬μ i < Λ} with g i = j, Real.exp (-μ i / T) ≤ 3 * A ^ 3 * Real.exp (-Λ / T)
  have hs := sum_le_hasSum (univ.image g) (fun j _ => by positivity)
    ((hasSum_geometric_of_lt_one (r := 2/3) (by norm_num) (by norm_num)).mul_left (A^3 * Real.exp (-Λ / T)))
  --> hs : ∑ i ∈ image g univ, A ^ 3 * Real.exp (-Λ / T) * (2 / 3) ^ i ≤ A ^ 3 * Real.exp (-Λ / T) * (1 - 2 / 3)⁻¹
  refine le_trans (sum_le_sum fun j _ => ?_) (hs.trans_eq (by ring))
  --> j : ℕ;  x✝ : j ∈ image g univ
  --> ⊢ ∑ i ∈ {i | ¬μ i < Λ} with g i = j, Real.exp (-μ i / T) ≤ A ^ 3 * Real.exp (-Λ / T) * (2 / 3) ^ j
  have j0 : 0 ≤ j * T := by positivity
  refine (sum_le_card_nsmul _ _ (Real.exp (-Λ / T - j)) fun i hi => ?_).trans ?_
  --> i : Fin n;  hi : i ∈ {i ∈ {i | ¬μ i < Λ} | g i = j}  ⊢ Real.exp (-μ i / T) ≤ Real.exp (-Λ / T - ↑j)
  · simp only [mem_filter, mem_univ, true_and, not_lt] at hi
    --> hi : Λ ≤ μ i ∧ g i = j
    have : (g i : ℝ) ≤ _ := Nat.floor_le (div_nonneg (sub_nonneg.2 hi.1) hT.le)
    --> this : ↑(g i) ≤ (μ i - Λ) / T
    rw [hi.2, sub_div] at this
    --> this : ↑j ≤ μ i / T - Λ / T
    rw [Real.exp_le_exp, neg_div, neg_div]; /-> ⊢ -(μ i / T) ≤ -(Λ / T) - ↑j -/ linarith
  --> ⊢ #({i ∈ {i | ¬μ i < Λ} | g i = j}) • Real.exp (-Λ / T - ↑j) ≤ A ^ 3 * Real.exp (-Λ / T) * (2 / 3) ^ j
  rw [nsmul_eq_mul]
  --> ⊢ ↑(#({i ∈ {i | ¬μ i < Λ} | g i = j})) * Real.exp (-Λ / T - ↑j) ≤ A ^ 3 * Real.exp (-Λ / T) * (2 / 3) ^ j
  calc _ ≤ (A + j * T)^3 * Real.exp (-Λ / T - j) := by
        refine mul_le_mul_of_nonneg_right (le_trans (Nat.cast_le.2 (card_le_card fun i hi => ?_)) (h _ (by linarith))) (by positivity)
        --> i : Fin n;  hi : i ∈ {i ∈ {i | ¬μ i < Λ} | g i = j}  ⊢ i ∈ {i | μ i < A + ↑j * T}
        simp only [mem_filter, mem_univ, true_and] at hi ⊢
        --> hi : ¬μ i < Λ ∧ g i = j  ⊢ μ i < A + ↑j * T
        have : _ < (g i : ℝ) + 1 := Nat.lt_floor_add_one _
        --> this : (μ i - Λ) / T < ↑(g i) + 1
        rw [hi.2, div_lt_iff₀ hT] at this; /-> this : μ i - Λ < (↑j + 1) * T -/ linarith
    _ ≤ (A * Real.exp (j / 6))^3 * Real.exp (-Λ / T - j) := by
        gcongr; /-> ⊢ A + ↑j * T ≤ A * Real.exp (↑j / 6) -/ nlinarith [Real.add_one_le_exp (j / 6), j.cast_nonneg (α := ℝ)]
    _ = A^3 * Real.exp (-Λ / T) * Real.exp (-(1/2))^j := by
        simp only [mul_pow, ← Real.exp_nat_mul, mul_assoc, ← Real.exp_add]; congr 2; push_cast; /-> ⊢ 3 * (↑j / 6) + (-Λ / T - ↑j) = -Λ / T + ↑j * -(1 / 2) -/ ring
    _ ≤ _ := by
        gcongr; rw [Real.exp_neg, inv_le_comm₀ (by positivity) (by positivity)]
        --> ⊢ (2 / 3)⁻¹ ≤ Real.exp (1 / 2)
        linarith [Real.add_one_le_exp (1/2)]

lemma ladder_sum {Λ : ℕ → ℝ} {T : ℝ} (hΛ : 1 ≤ Λ 0) (mono : Monotone Λ) (hT : 0 < T) (h : ∀ x : ℝ, 2 ≤ x → (#{i | μ i < x} : ℝ) ≤ x^3)
    (K : ℕ) (r : ℕ → ℝ) (hr : ∀ j < K, (#{i | μ i < Λ (j+1)} : ℝ) ≤ r j) :
    ∑ i with ¬ μ i < Λ 0, Real.exp (-μ i / T) ≤
      ∑ j ∈ range K, (r j - #{i | μ i < Λ 0}) * (Real.exp (-Λ j / T) - Real.exp (-Λ (j+1) / T)) + 4 * (Λ K + 6 * T + 1)^3 * Real.exp (-Λ K / T) := by
  let F (j : ℕ) := ∑ i with ¬ μ i < Λ j, Real.exp (-μ i / T) + ((#{i | μ i < Λ j} : ℝ) - #{i | μ i < Λ 0}) * Real.exp (-Λ j / T)
  have step (j : ℕ) (hj : j ∈ range K) : F j - F (j+1) ≤ (r j - #{i | μ i < Λ 0}) * (Real.exp (-Λ j / T) - Real.exp (-Λ (j+1) / T)) := by
    have m := mono (Nat.le_add_right j 1)
    --> m : Λ j ≤ Λ (j + 1)
    have h1 := mul_le_mul_of_nonneg_right (hr j (mem_range.1 hj)) (sub_nonneg.2 (show Real.exp (-Λ (j+1) / T) ≤ Real.exp (-Λ j / T) by gcongr))
    --> h1 : ↑(#{i | μ i < Λ (j + 1)}) * (Real.exp (-Λ j / T) - Real.exp (-Λ (j + 1) / T)) ≤ r j * (Real.exp (-Λ j / T) - Real.exp (-Λ (j + 1) / T))
    have h2 : ∑ i, (if μ i < Λ j then Real.exp (-Λ j / T) else Real.exp (-μ i / T)) ≤
        ∑ i, (if μ i < Λ (j+1) then Real.exp (-Λ j / T) else Real.exp (-μ i / T)) := by
      refine sum_le_sum fun i _ => ?_
      --> i : Fin n;  x✝ : i ∈ univ  ⊢ (if μ i < Λ j then Real.exp (-Λ j / T) else Real.exp (-μ i / T)) ≤ …
      split_ifs <;> first | rfl | (gcongr <;> linarith)
    simp only [sum_ite, sum_const, nsmul_eq_mul] at h2
    --> h2 : ↑(#{x | μ x < Λ j}) * Real.exp (-Λ j / T) + ∑ x with ¬μ x < Λ j, Real.exp (-μ x / T) ≤ ↑(#{x | μ x < Λ (j + 1)}) * Real.exp (-Λ j / T) + ∑ x with ¬μ x < Λ (j + 1), Real.exp (-μ x / T)
    simp only [F]; /-> ⊢ ∑ i with ¬μ i < Λ j, Real.exp (-μ i / T) + (↑(#{i | μ i < Λ j}) - ↑(#{i | μ i < Λ 0})) * Real.exp (-Λ j / T) - (∑ i with ¬μ i < Λ (j + 1), Real.exp (-μ i / T) + (↑(#{i | μ i < Λ (j + 1)}) - ↑(#{i | μ i < Λ 0})) * Real.exp (-Λ (j + 1) / T)) ≤ … -/ linarith
  have h1 := sum_le_sum step
  --> h1 : ∑ i ∈ range K, (F i - F (i + 1)) ≤ ∑ i ∈ range K, (r i - ↑(#{i | μ i < Λ 0})) * (Real.exp (-Λ i / T) - Real.exp (-Λ (i + 1) / T))
  have m := hΛ.trans (mono (Nat.zero_le K))
  --> m : 1 ≤ Λ K
  have h2 := tail_sum m hT h
  --> h2 : ∑ i with ¬μ i < Λ K, Real.exp (-μ i / T) ≤ 3 * (Λ K + 6 * T + 1) ^ 3 * Real.exp (-Λ K / T)
  have h3 : (#{i | μ i < Λ K} : ℝ) - #{i | μ i < Λ 0} ≤ (Λ K + 6 * T + 1)^3 :=
    (sub_le_self _ (Nat.cast_nonneg _)).trans (le_trans (Nat.cast_le.2 (card_le_card fun i hi => by
      --> i : Fin n;  hi : i ∈ {i | μ i < Λ K}  ⊢ i ∈ {i | μ i < Λ K + 6 * T + 1}
      simp only [mem_filter, mem_univ, true_and] at hi ⊢; linarith)) (h _ (by linarith)))
  rw [sum_range_sub'] at h1; simp only [F] at h1
  --> h1 : ∑ i with ¬μ i < Λ 0, Real.exp (-μ i / T) + (↑(#{i | μ i < Λ 0}) - ↑(#{i | μ i < Λ 0})) * Real.exp (-Λ 0 / T) - (∑ i with ¬μ i < Λ K, Real.exp (-μ i / T) + (↑(#{i | μ i < Λ K}) - ↑(#{i | μ i < Λ 0})) * Real.exp (-Λ K / T)) ≤ …
  linarith [mul_le_mul_of_nonneg_right h3 (Real.exp_pos (-Λ K / T)).le]

def Upper (H : E →ₗ[ℝ] E) (S : Submodule ℝ E) (T Z : ℝ) : Prop :=
  ∀ (m : ℕ) (ψ : Fin m → E), (∀ k, ψ k ∈ S) → ∃ (W : Submodule ℝ E) (n : ℕ) (v : Fin n → E) (μ : Fin n → ℝ),
    W ≤ S ∧ (∀ k, ψ k ∈ W) ∧ Eig H W v μ ∧ ∑ i, Real.exp (-μ i / T) ≤ Z

def Lower (H : E →ₗ[ℝ] E) (S : Submodule ℝ E) (T Z : ℝ) : Prop :=
  ∃ (n : ℕ) (v : Fin n → E), Orthonormal ℝ v ∧ (∀ i, v i ∈ S) ∧ Z ≤ ∑ i, Real.exp (-⟪H (v i), v i⟫ / T)

lemma Located.upper {N K : ℕ} {I : Fin N → ℝ → Prop} {Λ r : ℕ → ℝ} (h : Located H S I) {T : ℝ} (t : Fin N → ℝ)
    (hI : ∀ k x, I k x → t k < x ∧ x < Λ 0) (hΛ : 1 ≤ Λ 0) (mono : Monotone Λ)
    (hT : 0 < T) (hc : Cnt H S (Λ 0) N) (hr : ∀ j < K, Cnt H S (Λ (j+1)) (r j)) (hcr : ∀ x : ℝ, 2 ≤ x → Cnt H S x (x^3)) :
    Upper H S T (∑ k, Real.exp (-t k / T) + (∑ j ∈ range K, (r j - N) * (Real.exp (-Λ j / T) - Real.exp (-Λ (j+1) / T))
      + 4 * (Λ K + 6 * T + 1)^3 * Real.exp (-Λ K / T))) := by
  intro m ψ hψ
  --> m : ℕ;  ψ : Fin m → E;  hψ : ∀ (k : Fin m), ψ k ∈ S
  --> ⊢ ∃ W n v μ, W ≤ S ∧ (∀ (k : Fin m), ψ k ∈ W) ∧ Eig H W v μ ∧ ∑ i, Real.exp (-μ i / T) ≤ ∑ k, Real.exp (-t k / T) + …
  obtain ⟨W, n, v, μ, j, hW, hm, he, hi, hj⟩ := h m ψ hψ
  --> W : Submodule ℝ E;  n : ℕ;  v : Fin n → E;  μ : Fin n → ℝ;  j : Fin N → Fin n;  hW : W ≤ S
  --> hm : ∀ (k : Fin m), ψ k ∈ W;  he : Eig H W v μ;  hi : Function.Injective j
  --> hj : ∀ (k : Fin N), I k (μ (j k))
  refine ⟨W, n, v, μ, hW, hm, he, ?_⟩
  --> ⊢ ∑ i, Real.exp (-μ i / T) ≤ ∑ k, Real.exp (-t k / T) + (∑ j ∈ range K, (r j - ↑N) * (Real.exp (-Λ j / T) - Real.exp (-Λ (j + 1) / T)) + 4 * (Λ K + 6 * T + 1) ^ 3 * Real.exp (-Λ K / T))
  have e : univ.image j = univ.filter fun i => μ i < Λ 0 := by
    refine eq_of_subset_of_card_le (image_subset_iff.2 fun k _ => by simpa using (hI _ _ (hj k)).2) ?_
    --> ⊢ #{i | μ i < Λ 0} ≤ #(image j univ)
    simpa [card_image_of_injective _ hi] using he.count hW hc
  have h1 := ladder_sum hΛ mono hT (fun x hx => he.count hW (hcr x hx)) K r fun j hj => he.count hW (hr j hj)
  --> h1 : ∑ i with ¬μ i < Λ 0, Real.exp (-μ i / T) ≤ ∑ j ∈ range K, (r j - ↑(#{i | μ i < Λ 0})) * (Real.exp (-Λ j / T) - Real.exp (-Λ (j + 1) / T)) + 4 * (Λ K + 6 * T + 1) ^ 3 * Real.exp (-Λ K / T)
  rw [← e, card_image_of_injective _ hi, card_fin] at h1
  --> h1 : … ≤ ∑ j ∈ range K, (r j - ↑N) * … + …
  rw [← sum_filter_add_sum_filter_not univ fun i => μ i < Λ 0]
  --> ⊢ ∑ x with μ x < Λ 0, Real.exp (-μ x / T) + ∑ x with ¬μ x < Λ 0, Real.exp (-μ x / T) ≤ …
  refine add_le_add ?_ h1
  --> ⊢ ∑ x with μ x < Λ 0, Real.exp (-μ x / T) ≤ ∑ k, Real.exp (-t k / T)
  rw [← e, sum_image hi.injOn]
  --> ⊢ ∑ x, Real.exp (-μ (j x) / T) ≤ ∑ k, Real.exp (-t k / T)
  gcongr with k; /-> k : Fin N;  a✝ : k ∈ univ  ⊢ t k ≤ μ (j k) -/ exact (hI _ _ (hj k)).1.le

lemma Located.lower {N : ℕ} {I : Fin N → ℝ → Prop} (h : Located H S I) {T : ℝ} (t : Fin N → ℝ) (hI : ∀ k x, I k x → x < t k) (hT : 0 < T) :
    Lower H S T (∑ k, Real.exp (-t k / T)) := by
  obtain ⟨W, n, v, μ, j, hW, -, he, hi, hj⟩ := h 0 Fin.elim0 (fun k => k.elim0)
  --> W : Submodule ℝ E;  n : ℕ;  v : Fin n → E;  μ : Fin n → ℝ;  j : Fin N → Fin n;  hW : W ≤ S
  --> he : Eig H W v μ;  hi : Function.Injective j;  hj : ∀ (k : Fin N), I k (μ (j k))
  refine ⟨N, v ∘ j, he.on.comp j hi, fun i => hW (he.mem _), ?_⟩
  --> ⊢ ∑ k, Real.exp (-t k / T) ≤ ∑ i, Real.exp (-⟪H ((v ∘ j) i), (v ∘ j) i⟫ / T)
  gcongr with k
  --> k : Fin N;  a✝ : k ∈ univ  ⊢ ⟪H ((v ∘ j) k), (v ∘ j) k⟫ ≤ t k
  rw [real_inner_comm, Function.comp, he.eig _ (he.mem _), real_inner_self_eq_norm_sq, he.on.1]
  --> ⊢ μ (j k) * 1 ^ 2 ≤ t k
  simpa using (hI _ _ (hj k)).le

variable {σ : Type} [Fintype σ] {Sec : σ → Submodule ℝ E} {T : ℝ} {Z : σ → ℝ}

theorem peierls (orth : ∀ s t, s ≠ t → ∀ f ∈ Sec s, ∀ g ∈ Sec t, ⟪f, g⟫ = 0) (inv : ∀ s, ∀ f ∈ Sec s, H f ∈ Sec s)
    (dec : ∀ f : E, ∃ g : σ → E, (∀ s, g s ∈ Sec s) ∧ f = ∑ s, g s) (hU : ∀ s, Upper H (Sec s) T (Z s))
    {m : ℕ} (ψ : Fin m → E) (hψ : Orthonormal ℝ ψ) : ∑ k, Real.exp (-⟪H (ψ k), ψ k⟫ / T) ≤ ∑ s, Z s := by
  choose g hg hsum using fun k => dec (ψ k)
  --> g : Fin m → σ → E;  hg : ∀ (k : Fin m) (s : σ), g k s ∈ Sec s;  hsum : ∀ (k : Fin m), ψ k = ∑ s, g k s
  choose W n v μ hW hm he hZ using fun s => hU s m (fun k => g k s) fun k => hg k s
  --> W : σ → Submodule ℝ E;  n : σ → ℕ;  v : (s : σ) → Fin (n s) → E;  μ : (s : σ) → Fin (n s) → ℝ
  --> hW : ∀ (s : σ), W s ≤ Sec s;  hm : ∀ (s : σ) (k : Fin m), g k s ∈ W s
  --> he : ∀ (s : σ), Eig H (W s) (v s) (μ s);  hZ : ∀ (s : σ), ∑ i, Real.exp (-μ s i / T) ≤ Z s
  have pick (k : Fin m) (s : σ) (f : E) (hf : f ∈ Sec s) : ⟪f, ψ k⟫ = ⟪f, g k s⟫ := by
    rw [hsum k, inner_sum, Fintype.sum_eq_single s fun t ht => orth s t ht.symm f hf _ (hg k t)]
  have pv (k s i) := pick k s (v s i) (hW s ((he s).mem i))
  --> pv : ∀ (k : Fin m) (s : σ) (i : Fin (n s)), ⟪v s i, ψ k⟫ = ⟪v s i, g k s⟫
  have h1 (k : Fin m) : ∑ p : (s : σ) × Fin (n s), ⟪v p.1 p.2, ψ k⟫^2 = 1 := by
    have : ⟪ψ k, ψ k⟫ = 1 := by rw [real_inner_self_eq_norm_sq, hψ.1, one_pow]
    nth_rw 1 [hsum k] at this
    --> this : ⟪∑ s, g k s, ψ k⟫ = 1
    rw [← this, sum_inner, Fintype.sum_sigma]
    --> ⊢ ∑ x, ∑ y, ⟪v ⟨x, y⟩.fst ⟨x, y⟩.snd, ψ k⟫ ^ 2 = ∑ i, ⟪g k i, ψ k⟫
    refine sum_congr rfl fun s _ => ?_
    --> s : σ;  x✝ : s ∈ univ  ⊢ ∑ y, ⟪v ⟨s, y⟩.fst ⟨s, y⟩.snd, ψ k⟫ ^ 2 = ⟪g k s, ψ k⟫
    rw [pick k s _ (hg k s), (he s).full _ (hm s k)]; /-> ⊢ ∑ y, ⟪v ⟨s, y⟩.fst ⟨s, y⟩.snd, ψ k⟫ ^ 2 = ∑ i, ⟪v s i, g k s⟫ * ⟪v s i, g k s⟫ -/ simp only [pv, sq]
  have h2 (k : Fin m) : ⟪H (ψ k), ψ k⟫ = ∑ p : (s : σ) × Fin (n s), ⟪v p.1 p.2, ψ k⟫^2 * μ p.1 p.2 := by
    nth_rw 1 [hsum k]
    --> ⊢ ⟪H (∑ s, g k s), ψ k⟫ = ∑ p, ⟪v p.fst p.snd, ψ k⟫ ^ 2 * μ p.fst p.snd
    rw [map_sum, sum_inner, Fintype.sum_sigma]
    --> ⊢ ∑ i, ⟪H (g k i), ψ k⟫ = ∑ x, ∑ y, ⟪v ⟨x, y⟩.fst ⟨x, y⟩.snd, ψ k⟫ ^ 2 * μ ⟨x, y⟩.fst ⟨x, y⟩.snd
    refine sum_congr rfl fun s _ => ?_
    --> s : σ;  x✝ : s ∈ univ
    --> ⊢ ⟪H (g k s), ψ k⟫ = ∑ y, ⟪v ⟨s, y⟩.fst ⟨s, y⟩.snd, ψ k⟫ ^ 2 * μ ⟨s, y⟩.fst ⟨s, y⟩.snd
    rw [pick k s _ (inv s _ (hg k s)), (he s).full _ (hm s k)]
    --> ⊢ ∑ i, ⟪v s i, H (g k s)⟫ * ⟪v s i, g k s⟫ = ∑ y, ⟪v ⟨s, y⟩.fst ⟨s, y⟩.snd, ψ k⟫ ^ 2 * μ ⟨s, y⟩.fst ⟨s, y⟩.snd
    exact sum_congr rfl fun i _ => by rw [pv, (he s).eig _ (hm s k)]; /-> i : Fin (n s);  x✝ : i ∈ univ  ⊢ μ s i * ⟪v s i, g k s⟫ * ⟪v s i, g k s⟫ = ⟪v ⟨s, i⟩.fst ⟨s, i⟩.snd, g k ⟨s, i⟩.fst⟫ ^ 2 * μ ⟨s, i⟩.fst ⟨s, i⟩.snd -/ ring
  calc _ ≤ ∑ k, ∑ p : (s : σ) × Fin (n s), ⟪v p.1 p.2, ψ k⟫^2 * Real.exp (-μ p.1 p.2 / T) := by
        refine sum_le_sum fun k _ => le_trans (le_of_eq ?_) (convexOn_exp.map_sum_le (p := fun p : (s : σ) × Fin (n s) => -μ p.1 p.2 / T)
          (fun _ _ => sq_nonneg _) (h1 k) (by simp))
        --> k : Fin m;  x✝ : k ∈ univ
        --> ⊢ Real.exp (-⟪H (ψ k), ψ k⟫ / T) = Real.exp (∑ i, ⟪v i.fst i.snd, ψ k⟫ ^ 2 • (-μ i.fst i.snd / T))
        rw [h2, ← sum_neg_distrib, sum_div]; congr 1
        --> ⊢ ∑ i, -(⟪v i.fst i.snd, ψ k⟫ ^ 2 * μ i.fst i.snd) / T = ∑ i, ⟪v i.fst i.snd, ψ k⟫ ^ 2 • (-μ i.fst i.snd / T)
        exact sum_congr rfl fun _ _ => by rw [smul_eq_mul]; /-> x✝¹ : (s : σ) × Fin (n s);  x✝ : x✝¹ ∈ univ  ⊢ -(⟪v x✝¹.fst x✝¹.snd, ψ k⟫ ^ 2 * μ x✝¹.fst x✝¹.snd) / T = ⟪v x✝¹.fst x✝¹.snd, ψ k⟫ ^ 2 * (-μ x✝¹.fst x✝¹.snd / T) -/ ring
    _ ≤ _ := by
        rw [sum_comm, Fintype.sum_sigma]
        --> ⊢ ∑ x, ∑ y, ∑ x_1, ⟪v ⟨x, y⟩.fst ⟨x, y⟩.snd, ψ x_1⟫ ^ 2 * Real.exp (-μ ⟨x, y⟩.fst ⟨x, y⟩.snd / T) ≤ ∑ s, Z s
        refine sum_le_sum fun s _ => le_trans (sum_le_sum fun i _ => ?_) (hZ s)
        --> s : σ;  x✝¹ : s ∈ univ;  i : Fin (n s);  x✝ : i ∈ univ
        --> ⊢ ∑ x, ⟪v ⟨s, i⟩.fst ⟨s, i⟩.snd, ψ x⟫ ^ 2 * Real.exp (-μ ⟨s, i⟩.fst ⟨s, i⟩.snd / T) ≤ Real.exp (-μ s i / T)
        rw [← sum_mul]
        --> ⊢ (∑ i_1, ⟪v ⟨s, i⟩.fst ⟨s, i⟩.snd, ψ i_1⟫ ^ 2) * … ≤ Real.exp (-μ s i / T)
        refine mul_le_of_le_one_left (by positivity) ?_
        --> ⊢ ∑ i_1, ⟪v ⟨s, i⟩.fst ⟨s, i⟩.snd, ψ i_1⟫ ^ 2 ≤ 1
        simpa [(he s).on.1, real_inner_comm] using hψ.sum_inner_products_le (s := univ) (v s i)

theorem ritz (orth : ∀ s t, s ≠ t → ∀ f ∈ Sec s, ∀ g ∈ Sec t, ⟪f, g⟫ = 0) (hL : ∀ s, Lower H (Sec s) T (Z s)) :
    ∃ (m : ℕ) (ψ : Fin m → E), Orthonormal ℝ ψ ∧ ∑ s, Z s ≤ ∑ k, Real.exp (-⟪H (ψ k), ψ k⟫ / T) := by
  choose n v hon hm hZ using hL
  --> n : σ → ℕ;  v : (s : σ) → Fin (n s) → E;  hon : ∀ (s : σ), Orthonormal ℝ (v s)
  --> hm : ∀ (s : σ) (i : Fin (n s)), v s i ∈ Sec s
  --> hZ : ∀ (s : σ), Z s ≤ ∑ i, Real.exp (-⟪H (v s i), v s i⟫ / T)
  have h : Orthonormal ℝ fun p : (s : σ) × Fin (n s) => v p.1 p.2 := by
    refine ⟨fun p => (hon p.1).1 _, ?_⟩
    --> ⊢ Pairwise fun i j => ⟪(fun p => v p.fst p.snd) i, (fun p => v p.fst p.snd) j⟫ = 0
    rintro ⟨s, i⟩ ⟨t, j⟩ hne
    --> s : σ;  i : Fin (n s);  t : σ;  j : Fin (n t);  hne : ⟨s, i⟩ ≠ ⟨t, j⟩
    --> ⊢ ⟪(fun p => v p.fst p.snd) ⟨s, i⟩, (fun p => v p.fst p.snd) ⟨t, j⟩⟫ = 0
    by_cases h : s = t
    --> h : s = t
    · subst h; /-> j : Fin (n s);  hne : ⟨s, i⟩ ≠ ⟨s, j⟩  ⊢ ⟪(fun p => v p.fst p.snd) ⟨s, i⟩, (fun p => v p.fst p.snd) ⟨s, j⟩⟫ = 0 -/ exact (hon s).2 fun h => hne (by rw [show i = j from h])
    --> h : ¬s = t
    · exact orth s t h _ (hm s i) _ (hm t j)
  let e := (Fintype.equivFin ((s : σ) × Fin (n s))).symm
  refine ⟨_, _, h.comp e e.injective, (sum_le_sum fun s _ => hZ s).trans_eq ?_⟩
  --> ⊢ ∑ i, ∑ i_1, Real.exp (-⟪H (v i i_1), v i i_1⟫ / T) = ∑ k, Real.exp (-⟪H (((fun p => v p.fst p.snd) ∘ ⇑e) k), ((fun p => v p.fst p.snd) ∘ ⇑e) k⟫ / T)
  rw [← Fintype.sum_sigma (fun p : (s : σ) × Fin (n s) => Real.exp (-⟪H (v p.1 p.2), v p.1 p.2⟫ / T)), ← e.sum_comp]; /-> ⊢ ∑ i, Real.exp (-⟪H (v (e i).fst (e i).snd), v (e i).fst (e i).snd⟫ / T) = … -/ rfl

end YM
end

/-! ## The Hamiltonian on smooth functions of compact support, and its parity classes -/
noncomputable section
namespace YM
open Finset MeasureTheory
open scoped RealInnerProductSpace

def Dsub : Submodule ℝ ((Fin 2 → ℝ) → ℝ) where
  carrier := {f | ContDiff ℝ (⊤ : ℕ∞) f ∧ HasCompactSupport f}
  add_mem' h h' := ⟨h.1.add h'.1, h.2.add h'.2⟩
  zero_mem' := ⟨contDiff_const, HasCompactSupport.zero⟩
  smul_mem' c _ h := ⟨h.1.const_smul c, h.2.mul_left (f := fun _ => c)⟩

def D : Type := Dsub
instance : AddCommGroup D := inferInstanceAs (AddCommGroup Dsub)
instance : Module ℝ D := inferInstanceAs (Module ℝ Dsub)
def D.fn (f : D) : (Fin 2 → ℝ) → ℝ := (show Dsub from f).1
def D.mk (f : (Fin 2 → ℝ) → ℝ) (h : ContDiff ℝ (⊤ : ℕ∞) f) (h' : HasCompactSupport f) : D := (⟨f, h, h'⟩ : Dsub)
lemma D.sm (f : D) : ContDiff ℝ (⊤ : ℕ∞) f.fn := (show Dsub from f).2.1
lemma D.cs (f : D) : HasCompactSupport f.fn := (show Dsub from f).2.2
lemma D.ext {f g : D} (h : ∀ x, f.fn x = g.fn x) : f = g := Subtype.ext (funext h)
lemma D.add_fn (f g : D) : (f + g).fn = fun x => f.fn x + g.fn x := rfl
lemma D.smul_fn (c : ℝ) (f : D) : (c • f).fn = fun x => c * f.fn x := rfl
lemma D.diff (f : D) : Differentiable ℝ f.fn := f.sm.differentiable (by simp)
lemma D.int (f g : D) : Integrable fun x => f.fn x * g.fn x :=
  (f.sm.continuous.mul g.sm.continuous).integrable_of_hasCompactSupport g.cs.mul_left

@[reducible] def Dcore : InnerProductSpace.Core ℝ D where
  inner f g := ∫ x, f.fn x * g.fn x
  conj_inner_symm f g := by simp [mul_comm]
  re_inner_nonneg f := integral_nonneg fun x => mul_self_nonneg _
  add_left f g h := by simp only [D.add_fn, add_mul]; /-> ⊢ ∫ (x : Fin 2 → ℝ), f.fn x * h.fn x + g.fn x * h.fn x = (∫ (x : Fin 2 → ℝ), f.fn x * h.fn x) + ∫ (x : Fin 2 → ℝ), g.fn x * h.fn x -/ exact integral_add (f.int h) (g.int h)
  smul_left f g r := by simp [D.smul_fn, mul_assoc, integral_const_mul]
  definite f h := by
    --> ⊢ f = 0
    have h1 := (integral_eq_zero_iff_of_nonneg (fun x => mul_self_nonneg _) (f.int f)).1 h
    --> h1 : (fun x => f.fn x * f.fn x) =ᵐ[volume] 0
    have h2 := ((f.sm.continuous.mul f.sm.continuous).ae_eq_iff_eq volume continuous_const).1 h1
    --> h2 : f.fn * f.fn = fun x => Real.zero✝
    exact D.ext fun x => mul_self_eq_zero.1 (congrFun h2 x)

instance : NormedAddCommGroup D := Dcore.toNormedAddCommGroup
instance : InnerProductSpace ℝ D := InnerProductSpace.ofCore Dcore.toCore
lemma D.inner_def (f g : D) : ⟪f, g⟫ = ∫ x, f.fn x * g.fn x := rfl

def pd (i : Fin 2) : D →ₗ[ℝ] D where
  toFun f := D.mk (fun x => fderiv ℝ f.fn x (Pi.single i 1))
    ((f.sm.fderiv_right (by simp)).clm_apply contDiff_const) (f.cs.fderiv_apply ℝ _)
  map_add' f g := D.ext fun x => by
    --> ⊢ (D.mk (fun x => (fderiv ℝ (f + g).fn x) (Pi.single i 1)) ⋯ ⋯).fn x = (D.mk (fun x => (fderiv ℝ f.fn x) (Pi.single i 1)) ⋯ ⋯ + D.mk (fun x => (fderiv ℝ g.fn x) (Pi.single i 1)) ⋯ ⋯).fn x
    show fderiv ℝ (f.fn + g.fn) x _ = _
    --> ⊢ (fderiv ℝ (f.fn + g.fn) x) (Pi.single i 1) = …
    rw [fderiv_add (f.diff x) (g.diff x)]; /-> ⊢ (fderiv ℝ f.fn x + fderiv ℝ g.fn x) (Pi.single i 1) = … -/ rfl
  map_smul' c f := D.ext fun x => by
    --> ⊢ (D.mk (fun x => (fderiv ℝ (c • f).fn x) (Pi.single i 1)) ⋯ ⋯).fn x = ((RingHom.id ℝ) c • D.mk (fun x => (fderiv ℝ f.fn x) (Pi.single i 1)) ⋯ ⋯).fn x
    show fderiv ℝ (c • f.fn) x _ = _
    --> ⊢ (fderiv ℝ (c • f.fn) x) (Pi.single i 1) = …
    rw [fderiv_const_smul (f.diff x)]; /-> ⊢ (c • fderiv ℝ f.fn x) (Pi.single i 1) = … -/ rfl

def pot : D →ₗ[ℝ] D where
  toFun f := D.mk (fun x => potential x * f.fn x) (ContDiff.mul (by unfold potential; fun_prop) f.sm) f.cs.mul_left
  map_add' f g := D.ext fun x => mul_add _ _ _
  map_smul' c f := D.ext fun x => mul_left_comm (potential x) c (f.fn x)

def Ham : D →ₗ[ℝ] D := pot - pd 0 ∘ₗ pd 0 - pd 1 ∘ₗ pd 1

lemma pd_skew (i : Fin 2) (f g : D) : ⟪pd i f, g⟫ = -⟪f, pd i g⟫ := by
  have : ⟪f, pd i g⟫ = -⟪pd i f, g⟫ := integral_mul_fderiv_eq_neg_fderiv_mul_of_integrable ((pd i f).int g) (f.int (pd i g)) (f.int g)
    (fun x _ => f.diff x) (fun x _ => g.diff x)
  linarith

lemma Ham_form (f g : D) : ⟪Ham f, g⟫ = ⟪pd 0 f, pd 0 g⟫ + ⟪pd 1 f, pd 1 g⟫ + ⟪pot f, g⟫ := by
  show ⟪pot f - pd 0 (pd 0 f) - pd 1 (pd 1 f), g⟫ = _
  --> ⊢ ⟪pot f - (pd 0) ((pd 0) f) - (pd 1) ((pd 1) f), g⟫ = ⟪(pd 0) f, (pd 0) g⟫ + ⟪(pd 1) f, (pd 1) g⟫ + ⟪pot f, g⟫
  rw [inner_sub_left, inner_sub_left, pd_skew 0 (pd 0 f), pd_skew 1 (pd 1 f)]; /-> ⊢ ⟪pot f, g⟫ - -⟪(pd 0) f, (pd 0) g⟫ - -⟪(pd 1) f, (pd 1) g⟫ = … -/ ring

lemma Ham_symm : Ham.IsSymmetric := fun f g => by
  --> ⊢ ⟪Ham f, g⟫ = ⟪f, Ham g⟫
  rw [← real_inner_comm f, Ham_form, Ham_form, real_inner_comm (pd 0 f), real_inner_comm (pd 1 f)]
  --> ⊢ ⟪(pd 0) f, (pd 0) g⟫ + ⟪(pd 1) f, (pd 1) g⟫ + ⟪pot f, g⟫ = ⟪(pd 0) f, (pd 0) g⟫ + ⟪(pd 1) f, (pd 1) g⟫ + ⟪pot g, f⟫
  congr 1
  --> ⊢ ⟪pot f, g⟫ = ⟪pot g, f⟫
  exact integral_congr_ae (.of_forall fun x => mul_right_comm (potential x) (f.fn x) (g.fn x))

lemma energy_eq (f : D) : energy f.fn = ⟪Ham f, f⟫ := by
  simp only [Ham_form, energy, kinetic, Fin.sum_univ_two, sq, ← mul_assoc]
  --> ⊢ (∫ (x : Fin 2 → ℝ), (fderiv ℝ f.fn x) (Pi.single 0 1) * (fderiv ℝ f.fn x) (Pi.single 0 1) + (fderiv ℝ f.fn x) (Pi.single 1 1) * (fderiv ℝ f.fn x) (Pi.single 1 1)) + ∫ (x : Fin 2 → ℝ), potential x * f.fn x * f.fn x = ⟪(pd 0) f, (pd 0) f⟫ + ⟪(pd 1) f, (pd 1) f⟫ + ⟪pot f, f⟫
  exact congrArg₂ _ (integral_add ((pd 0 f).int (pd 0 f)) ((pd 1 f).int (pd 1 f))) rfl

def ev (x y : ℝ) : D →ₗ[ℝ] ℝ where
  toFun f := f.fn ![x, y]
  map_add' _ _ := rfl
  map_smul' _ _ := rfl

lemma vec_eta (x : Fin 2 → ℝ) : ![x 0, x 1] = x := by ext i; /-> i : Fin (Nat.succ 0).succ  ⊢ ![x 0, x 1] i = x i -/ fin_cases i <;> rfl
lemma ev_ext {f g : D} (h : ∀ x y, ev x y f = ev x y g) : f = g := D.ext fun x => vec_eta x ▸ h (x 0) (x 1)
lemma ev_cont (f : D) : Continuous fun p : ℝ × ℝ => ev p.1 p.2 f := f.sm.continuous.comp (by fun_prop)

lemma ev_C1 (f : D) : C1 (fun x y => ev x y f) (fun x y => ev x y (pd 0 f)) (fun x y => ev x y (pd 1 f)) := by
  refine ⟨ev_cont _, ev_cont _, ev_cont _, fun y x => ?_, fun x y => ?_⟩
  --> y x : ℝ  ⊢ HasDerivAt (fun x => (ev x y) f) ((ev x y) ((pd 0) f)) x
  · refine (f.diff ![x, y]).hasFDerivAt.comp_hasDerivAt (f := fun x => ![x, y]) x (hasDerivAt_pi.2 fun i => ?_)
    --> i : Fin (Nat.succ 0).succ  ⊢ HasDerivAt (fun x => ![x, y] i) (Pi.single 0 1 i) x
    fin_cases i
    --> ⊢ HasDerivAt (fun x => ![x, y] ((fun i => i) ⟨0, ⋯⟩)) (Pi.single 0 1 ((fun i => i) ⟨0, ⋯⟩)) x
    exacts [hasDerivAt_id x, hasDerivAt_const x y]
  --> x y : ℝ  ⊢ HasDerivAt (fun y => (ev x y) f) ((ev x y) ((pd 1) f)) y
  · refine (f.diff ![x, y]).hasFDerivAt.comp_hasDerivAt (f := fun y => ![x, y]) y (hasDerivAt_pi.2 fun i => ?_)
    --> i : Fin (Nat.succ 0).succ  ⊢ HasDerivAt (fun x_1 => ![x, x_1] i) (Pi.single 1 1 i) y
    fin_cases i
    --> ⊢ HasDerivAt (fun x_1 => ![x, x_1] ((fun i => i) ⟨0, ⋯⟩)) (Pi.single 1 1 ((fun i => i) ⟨0, ⋯⟩)) y
    exacts [hasDerivAt_const y x, hasDerivAt_id y]

def dd (f : ℝ → ℝ) : ℝ → ℝ := deriv (deriv f)

lemma ev_Ham (f : D) (x y : ℝ) : ev x y (Ham f) =
    (x^2 * y^2 + spring * (x^2 + y^2)) * ev x y f - dd (fun x => ev x y f) x - dd (fun y => ev x y f) y := by
  have h0 (f : D) := funext fun x => ((ev_C1 f).dx y x).deriv
  --> h0 : ∀ (f : D), (deriv fun x => (ev x y) f) = fun x => (ev x y) ((pd 0) f)
  have h1 (f : D) := funext fun y => ((ev_C1 f).dy x y).deriv
  --> h1 : ∀ (f : D), (deriv fun y => (ev x y) f) = fun y => (ev x y) ((pd 1) f)
  simp only [dd]
  --> ⊢ (ev x y) (Ham f) = … - deriv (deriv fun x => (ev x y) f) x - deriv (deriv fun y => (ev x y) f) y
  rw [show deriv (fun x => ev x y f) = _ from h0 f, show deriv (fun y => ev x y f) = _ from h1 f,
    ((ev_C1 _).dx y x).deriv, ((ev_C1 _).dy x y).deriv]; /-> ⊢ (ev x y) (Ham f) = … - (ev x y) ((pd 0) ((pd 0) f)) - (ev x y) ((pd 1) ((pd 1) f)) -/ rfl

lemma ev_far (f : D) : ∀ᶠ M in Filter.atTop, ∀ x y : ℝ, M ≤ |x| ∨ M ≤ |y| → ev x y f = 0 := by
  obtain ⟨R, -, h⟩ := f.cs.exists_pos_le_norm
  --> R : ℝ;  h : ∀ (x : Fin 2 → ℝ), R ≤ ‖x‖ → f.fn x = 0
  filter_upwards [Filter.eventually_ge_atTop R] with M hM x y hxy
  --> M : ℝ;  hM : R ≤ M;  x y : ℝ;  hxy : M ≤ |x| ∨ M ≤ |y|
  refine h _ (hM.trans ?_)
  --> ⊢ M ≤ ‖![x, y]‖
  rcases hxy with h | h
  --> h : M ≤ |x|
  exacts [h.trans (norm_le_pi_norm ![x, y] 0), h.trans (norm_le_pi_norm ![x, y] 1)]

lemma exists_D (F : ℝ → ℝ → ℝ) (h : ContDiff ℝ (⊤ : ℕ∞) fun x : Fin 2 → ℝ => F (x 0) (x 1)) (M : ℝ)
    (hM : ∀ x y : ℝ, M ≤ |x| ∨ M ≤ |y| → F x y = 0) : ∃ f : D, ∀ x y, ev x y f = F x y := by
  refine ⟨D.mk _ h (HasCompactSupport.intro (isCompact_closedBall 0 M) fun x hx => hM _ _ ?_), fun _ _ => rfl⟩
  --> x : Fin 2 → ℝ;  hx : x ∉ Metric.closedBall 0 M  ⊢ M ≤ |x 0| ∨ M ≤ |x 1|
  contrapose! hx
  --> hx : |x 0| < M ∧ |x 1| < M  ⊢ x ∈ Metric.closedBall 0 M
  rw [mem_closedBall_zero_iff, pi_norm_le_iff_of_nonempty]
  --> ⊢ ∀ (b : Fin 2), ‖x b‖ ≤ M
  exact Fin.forall_fin_two.2 ⟨hx.1.le, hx.2.le⟩

lemma iterated {F : (Fin 2 → ℝ) → ℝ} (h : Integrable F) :
    ∫ x, F x = ∫ y, ∫ x, F ![x, y] ∧ ∫ x, F x = ∫ x, ∫ y, F ![x, y] := by
  have mp := (volume_preserving_finTwoArrow ℝ).symm
  --> mp : MeasurePreserving (⇑MeasurableEquiv.finTwoArrow.symm) volume volume
  have hi := mp.integrable_comp_of_integrable h
  --> hi : Integrable (F ∘ ⇑MeasurableEquiv.finTwoArrow.symm) volume
  rw [← mp.integral_comp']
  --> ⊢ ∫ (x : ℝ × ℝ), F (MeasurableEquiv.finTwoArrow.symm x) = ∫ (y : ℝ) (x : ℝ), F ![x, y] ∧ ∫ (x : ℝ × ℝ), F (MeasurableEquiv.finTwoArrow.symm x) = ∫ (x : ℝ) (y : ℝ), F ![x, y]
  exact ⟨integral_prod_symm _ hi, integral_prod _ hi⟩

lemma inner_ev (f g : D) : ⟪f, g⟫ = ∫ y, ∫ x, ev x y f * ev x y g := (iterated (f.int g)).1

def Sector (a b : ℝ) : Submodule ℝ D where
  carrier := {f | ∀ x y, ev (-x) y f = a * ev x y f ∧ ev x (-y) f = b * ev x y f}
  add_mem' h h' x y := by simp only [map_add, h x y, h' x y, mul_add, and_self]
  zero_mem' := by simp
  smul_mem' c f h x y := by simp only [map_smul, h x y, smul_eq_mul, mul_left_comm, and_self]

lemma deriv_parity {f : ℝ → ℝ} {a : ℝ} (h : ∀ x, f (-x) = a * f x) (x : ℝ) : deriv f (-x) = -a * deriv f x := by
  have := deriv_comp_neg f x
  --> this : deriv (fun x => f (-x)) x = -deriv f (-x)
  simp only [h, deriv_const_mul_field'] at this
  --> this : a * deriv f x = -deriv f (-x)
  linarith

lemma dd_parity {f : ℝ → ℝ} {a : ℝ} (h : ∀ x, f (-x) = a * f x) (x : ℝ) : dd f (-x) = a * dd f x := by
  simpa [dd] using deriv_parity (deriv_parity h) x
lemma dd_mul (f : ℝ → ℝ) (a x : ℝ) : dd (fun x => a * f x) x = a * dd f x := by simp only [dd, deriv_const_mul_field']

variable {a b : ℝ}

lemma Sector_Ham {f : D} (h : f ∈ Sector a b) : Ham f ∈ Sector a b := fun x y => by
  --> ⊢ (ev (-x) y) (Ham f) = a * (ev x y) (Ham f) ∧ (ev x (-y)) (Ham f) = b * (ev x y) (Ham f)
  have h1 (x y : ℝ) := (h x y).1
  --> h1 : ∀ (x y : ℝ), (ev (-x) y) f = a * (ev x y) f
  have h2 (x y : ℝ) := (h x y).2
  --> h2 : ∀ (x y : ℝ), (ev x (-y)) f = b * (ev x y) f
  simp only [ev_Ham, dd_parity (f := fun x => ev x y f) (h1 · y), dd_parity (f := fun y => ev x y f) (h2 x), h1, h2, dd_mul]
  constructor <;> ring

lemma Sector_orth {a' b' : ℝ} {f g : D} (hf : f ∈ Sector a b) (hg : g ∈ Sector a' b') (h : a * a' = -1 ∨ b * b' = -1) :
    ⟪f, g⟫ = 0 := by
  have odd (F : ℝ → ℝ) (h : ∀ x, F (-x) = -F x) : ∫ x, F x = 0 := by
    have := integral_neg_eq_self F volume
    --> this : ∫ (x : ℝ), F (-x) = ∫ (x : ℝ), F x
    simp only [h, integral_neg] at this; /-> this : -∫ (a : ℝ), F a = ∫ (a : ℝ), F a -/ linarith
  rw [inner_ev]
  --> ⊢ ∫ (y : ℝ) (x : ℝ), (ev x y) f * (ev x y) g = 0
  rcases h with h | h
  --> h : a * a' = -1
  · have (y : ℝ) := odd (fun x => ev x y f * ev x y g) fun x => by
      --> y x : ℝ  ⊢ (ev (-x) y) f * (ev (-x) y) g = -((ev x y) f * (ev x y) g)
      rw [(hf x y).1, (hg x y).1, mul_mul_mul_comm, h, neg_one_mul]
    --> this : ∀ (y : ℝ), ∫ (x : ℝ), (ev x y) f * (ev x y) g = 0
    simp [this]
  --> h : b * b' = -1
  · refine odd _ fun y => ?_
    --> y : ℝ  ⊢ ∫ (x : ℝ), (ev x (-y)) f * (ev x (-y)) g = -∫ (x : ℝ), (ev x y) f * (ev x y) g
    rw [← integral_neg]; congr 1; funext x
    --> x : ℝ  ⊢ (ev x (-y)) f * (ev x (-y)) g = -((ev x y) f * (ev x y) g)
    rw [(hf x y).2, (hg x y).2, mul_mul_mul_comm, h, neg_one_mul]

lemma exists_part (f : D) (ha : a * a = 1) (hb : b * b = 1) : ∃ g ∈ Sector a b, ∀ x y,
    ev x y g = (ev x y f + a * ev (-x) y f + b * ev x (-y) f + a * b * ev (-x) (-y) f) / 4 := by
  obtain ⟨M, hM⟩ := (ev_far f).exists
  --> M : ℝ;  hM : ∀ (x y : ℝ), M ≤ |x| ∨ M ≤ |y| → (ev x y) f = 0
  have sm (u v : (Fin 2 → ℝ) → ℝ) (hu : ContDiff ℝ (⊤ : ℕ∞) u) (hv : ContDiff ℝ (⊤ : ℕ∞) v) :
      ContDiff ℝ (⊤ : ℕ∞) fun x => ev (u x) (v x) f := f.sm.comp (contDiff_pi.2 (Fin.forall_fin_two.2 ⟨hu, hv⟩))
  obtain ⟨g, hg⟩ := exists_D (fun x y => (ev x y f + a * ev (-x) y f + b * ev x (-y) f + a * b * ev (-x) (-y) f) / 4)
    (by refine ((((sm _ _ ?_ ?_).add (contDiff_const.mul (sm _ _ ?_ ?_))).add (contDiff_const.mul (sm _ _ ?_ ?_))).add
          (contDiff_const.mul (sm _ _ ?_ ?_))).div_const 4 <;> fun_prop) M
    (fun x y h => by rw [hM x y h, hM (-x) y (by simpa), hM x (-y) (by simpa), hM (-x) (-y) (by simpa)]; /-> x y : ℝ;  h : M ≤ |x| ∨ M ≤ |y|  ⊢ (0 + a * 0 + b * 0 + a * b * 0) / 4 = 0 -/ simp)
  --> g : D
  --> hg : ∀ (x y : ℝ), (ev x y) g = ((ev x y) f + a * (ev (-x) y) f + b * (ev x (-y)) f + a * b * (ev (-x) (-y)) f) / 4
  refine ⟨g, fun x y => ?_, hg⟩
  --> x y : ℝ  ⊢ (ev (-x) y) g = a * (ev x y) g ∧ (ev x (-y)) g = b * (ev x y) g
  simp only [hg, neg_neg]
  --> ⊢ ((ev (-x) y) f + a * (ev x y) f + b * (ev (-x) (-y)) f + a * b * (ev x (-y)) f) / 4 = a * (((ev x y) f + a * (ev (-x) y) f + b * (ev x (-y)) f + a * b * (ev (-x) (-y)) f) / 4) ∧ ((ev x (-y)) f + a * (ev (-x) (-y)) f + b * (ev x y) f + a * b * (ev (-x) y) f) / 4 = b * (((ev x y) f + a * (ev (-x) y) f + b * (ev x (-y)) f + a * b * (ev (-x) (-y)) f) / 4)
  exact ⟨by linear_combination -(ev (-x) y f + b * ev (-x) (-y) f) / 4 * ha,
    by linear_combination -(ev x (-y) f + a * ev (-x) (-y) f) / 4 * hb⟩

lemma exists_swap : ∃ U : D →ₗ[ℝ] D, (∀ f g, ⟪U f, U g⟫ = ⟪f, g⟫) ∧ (∀ f, Ham (U f) = U (Ham f)) ∧
    (∀ a b, ∀ f ∈ Sector a b, U f ∈ Sector b a) ∧ ∀ f x y, ev x y (U f) = ev y x f := by
  have (f : D) : ∃ g : D, ∀ x y, ev x y g = ev y x f := by
    obtain ⟨M, hM⟩ := (ev_far f).exists
    --> M : ℝ;  hM : ∀ (x y : ℝ), M ≤ |x| ∨ M ≤ |y| → (ev x y) f = 0
    exact exists_D (fun x y => ev y x f) (f.sm.comp (f := fun x : Fin 2 → ℝ => ![x 1, x 0]) (contDiff_pi.2
      (Fin.forall_fin_two.2 ⟨contDiff_apply ℝ ℝ 1, contDiff_apply ℝ ℝ 0⟩))) M fun x y h => hM y x h.symm
  choose U hU using this
  --> U : D → D;  hU : ∀ (f : D) (x y : ℝ), (ev x y) (U f) = (ev y x) f
  refine ⟨⟨⟨U, fun f g => ev_ext (by simp [hU])⟩, fun c f => ev_ext (by simp [hU])⟩, fun f g => ?_, fun f => ev_ext fun x y => ?_,
    fun a b f h x y => ?_, hU⟩ <;> simp only [LinearMap.coe_mk, AddHom.coe_mk]
  --> f g : D  ⊢ ⟪U f, U g⟫ = ⟪f, g⟫
  · rw [inner_ev]; simp only [hU]; /-> ⊢ ∫ (y : ℝ) (x : ℝ), (ev y x) f * (ev y x) g = ⟪f, g⟫ -/ exact (iterated (f.int g)).2.symm
  --> f : D;  x y : ℝ  ⊢ (ev x y) (Ham (U f)) = (ev x y) (U (Ham f))
  · simp only [hU, ev_Ham]; /-> ⊢ (x ^ 2 * y ^ 2 + spring * (x ^ 2 + y ^ 2)) * (ev y x) f - dd (fun x => (ev y x) f) x - dd (fun y => (ev y x) f) y = (y ^ 2 * x ^ 2 + spring * (y ^ 2 + x ^ 2)) * (ev y x) f - dd (fun y => (ev y x) f) y - dd (fun x => (ev y x) f) x -/ ring
  --> a b : ℝ;  f : D;  h : f ∈ Sector a b;  x y : ℝ
  --> ⊢ (ev (-x) y) (U f) = b * (ev x y) (U f) ∧ (ev x (-y)) (U f) = a * (ev x y) (U f)
  · simp only [hU]; /-> ⊢ (ev y (-x)) f = b * (ev y x) f ∧ (ev (-y) x) f = a * (ev y x) f -/ exact (h y x).symm

lemma Cnt.swap {Λ N : ℝ} (h : Cnt Ham (Sector a b) Λ N) : Cnt Ham (Sector b a) Λ N := by
  obtain ⟨U, h1, h2, h3, -⟩ := exists_swap
  --> U : D →ₗ[ℝ] D;  h1 : ∀ (f g : D), ⟪U f, U g⟫ = ⟪f, g⟫;  h2 : ∀ (f : D), Ham (U f) = U (Ham f)
  --> h3 : ∀ (a b : ℝ), ∀ f ∈ Sector a b, U f ∈ Sector b a
  obtain ⟨ι, s, ℓ, hs, h⟩ := h
  --> ι : Type;  s : Finset ι;  ℓ : ι → D →ₗ[ℝ] ℝ;  hs : ↑(#s) ≤ N
  --> h : ∀ f ∈ Sector a b, (∀ i ∈ s, (ℓ i) f = 0) → Λ * ⟪f, f⟫ ≤ ⟪Ham f, f⟫
  exact ⟨ι, s, fun i => ℓ i ∘ₗ U, hs, fun f hf hz => by simpa only [h2, h1] using h (U f) (h3 _ _ f hf) hz⟩

/-- If `P` holds, the functions that exchanging the coordinates multiplies by `s`. -/
def Mirror (P : Prop) (s : ℝ) : Submodule ℝ D where
  carrier := {f | P → ∀ x y, ev y x f = s * ev x y f}
  add_mem' h h' p x y := by simp only [map_add, h p x y, h' p x y, mul_add]
  zero_mem' := by simp
  smul_mem' c f h p x y := by simp only [map_smul, h p x y, smul_eq_mul, mul_left_comm]

lemma Located.mirror {P : Prop} (p : P) {N₁ N₂ : ℕ} {I₁ : Fin N₁ → ℝ → Prop} {I₂ : Fin N₂ → ℝ → Prop} (hab : a = b)
    (h₁ : Located Ham (Sector a b ⊓ Mirror P 1) I₁) (h₂ : Located Ham (Sector a b ⊓ Mirror P (-1)) I₂) :
    Located Ham (Sector a b) (Fin.append I₁ I₂) := by
  obtain ⟨U, h1, h2, h3, h4⟩ := exists_swap
  --> U : D →ₗ[ℝ] D;  h1 : ∀ (f g : D), ⟪U f, U g⟫ = ⟪f, g⟫;  h2 : ∀ (f : D), Ham (U f) = U (Ham f)
  --> h3 : ∀ (a b : ℝ), ∀ f ∈ Sector a b, U f ∈ Sector b a
  --> h4 : ∀ (f : D) (x y : ℝ), (ev x y) (U f) = (ev y x) f
  subst hab
  --> h₁ : Located Ham (Sector a a ⊓ Mirror P 1) I₁;  h₂ : Located Ham (Sector a a ⊓ Mirror P (-1)) I₂
  --> ⊢ Located Ham (Sector a a) (Fin.append I₁ I₂)
  refine h₁.union h₂ Ham_symm inf_le_left inf_le_left (fun f hf => ?_) fun f hf g hg => ?_
  --> f : D;  hf : f ∈ Sector a a
  --> ⊢ ∃ g ∈ Sector a a ⊓ Mirror P 1, ∃ g' ∈ Sector a a ⊓ Mirror P (-1), g + g' = f
  · exact ⟨(1/2 : ℝ) • (f + U f), Submodule.smul_mem _ _ ⟨add_mem hf (h3 _ _ f hf), fun _ x y => by simp [h4, add_comm]⟩,
      (1/2 : ℝ) • (f - U f), Submodule.smul_mem _ _ ⟨sub_mem hf (h3 _ _ f hf), fun _ x y => by simp [h4]⟩, by module⟩
  --> f : D;  hf : f ∈ Sector a a ⊓ Mirror P 1;  g : D;  hg : g ∈ Sector a a ⊓ Mirror P (-1)
  --> ⊢ ⟪f, g⟫ = 0 ∧ ⟪f, Ham g⟫ = 0
  have e1 : U f = f := ev_ext fun x y => by rw [h4, hf.2 p x y, one_mul]
  have e2 : U g = -g := ev_ext fun x y => by rw [h4, hg.2 p x y]; /-> x y : ℝ  ⊢ -1 * (ev x y) g = (ev x y) (-g) -/ simp
  have a1 := h1 f g; have a2 := h1 f (Ham g)
  --> a1 : ⟪U f, U g⟫ = ⟪f, g⟫;  a2 : ⟪U f, U (Ham g)⟫ = ⟪f, Ham g⟫
  rw [← h2] at a2; simp only [e1, e2, map_neg, inner_neg_right] at a1 a2
  --> a1 : -⟪f, g⟫ = ⟪f, g⟫;  a2 : -⟪f, Ham g⟫ = ⟪f, Ham g⟫
  constructor <;> linarith

lemma even_integral {F : ℝ → ℝ} {M : ℝ} (hM : 0 ≤ M) (hc : Continuous F) (he : ∀ x, F (-x) = F x)
    (hz : ∀ x, M ≤ |x| → F x = 0) : ∫ x, F x = 2 * J 0 M F := by
  rw [← intervalIntegral.integral_eq_integral_of_support_subset (a := -M) (b := M) fun x hx => ?_]
  --> ⊢ ∫ (x : ℝ) in -M..M, F x = 2 * J 0 M F
  · have := intervalIntegral.integral_comp_neg (a := 0) (b := M) F
    --> this : ∫ (x : ℝ) in 0..M, F (-x) = ∫ (x : ℝ) in -M..-0, F x
    simp only [he, neg_zero] at this
    --> this : ∫ (x : ℝ) in 0..M, F x = ∫ (x : ℝ) in -M..0, F x
    rw [← J, J_split 0 hc, J, ← this, two_mul]; /-> ⊢ (∫ (x : ℝ) in 0..M, F x) + J 0 M F = J 0 M F + J 0 M F -/ rfl
  --> x : ℝ;  hx : x ∈ Function.support F  ⊢ x ∈ Set.Ioc (-M) M
  · have := abs_lt.1 (not_le.1 (mt (hz x) hx)); /-> this : -M < x ∧ x < M -/ exact ⟨this.1, this.2.le⟩

def sgnx (c : ℕ) : ℝ := if c = 2 then -1 else 1
def sgny (c : ℕ) : ℝ := if c = 0 then 1 else -1

lemma BoxCount.cnt {c : ℕ} {Λ N : ℝ} (h : BoxCount spring c Λ N) (hΛ : 0 ≤ Λ) (s0 : 0 ≤ spring) :
    Cnt Ham (Sector (sgnx c) (sgny c)) Λ N := by
  obtain ⟨R, ι, S, ℓ, hR, hS, hl, h⟩ := h
  --> R : ℝ;  ι : Type;  S : Finset ι;  ℓ : ι → (ℝ → ℝ → ℝ) → ℝ;  hR : 3 * Λ ≤ 2 * R;  hS : ↑(#S) ≤ N
  --> hl : ∀ (i : ι), Lin (ℓ i)
  --> h : ∀ (ψ ψx ψy : ℝ → ℝ → ℝ), C1 ψ ψx ψy → (c = 2 → ∀ (y : ℝ), ψ 0 y = 0) → (c ≠ 0 → ∀ (x : ℝ), ψ x 0 = 0) → (∀ i ∈ S, ℓ i ψ = 0) → 0 ≤ J2 0 R 0 R (dens spring Λ ψ ψx ψy)
  have lin (i : ι) (f g : D) (r : ℝ) := hl i (fun x y => ev x y f) (fun x y => ev x y g) (ev_cont f) (ev_cont g) r
  --> lin : ∀ (i : ι) (f g : D) (r : ℝ), (ℓ i fun x y => r * (ev x y) f + (ev x y) g) = (r * ℓ i fun x y => (ev x y) f) + ℓ i fun x y => (ev x y) g
  refine ⟨ι, S, fun i => ⟨⟨fun f => ℓ i fun x y => ev x y f, fun f g => by simpa using lin i f g 1⟩, fun r f => ?_⟩, hS, fun f hf hz => ?_⟩
  --> i : ι;  r : ℝ;  f : D
  --> ⊢ { toFun := fun f => ℓ i fun x y => (ev x y) f, map_add' := ⋯ }.toFun (r • f) = (RingHom.id ℝ) r • { toFun := fun f => ℓ i fun x y => (ev x y) f, map_add' := ⋯ }.toFun f
  · have h0 : ℓ i (fun _ _ => 0) = 0 := by simpa using lin i 0 0 1
    --> h0 : (ℓ i fun x x_1 => 0) = 0
    simpa [h0] using lin i f 0 r
  --> f : D;  hf : f ∈ Sector (sgnx c) (sgny c)
  --> hz : ∀ i ∈ S, ((fun i => { toFun := fun f => ℓ i fun x y => (ev x y) f, map_add' := ⋯, map_smul' := ⋯ }) i) f = 0
  --> ⊢ Λ * ⟪f, f⟫ ≤ ⟪Ham f, f⟫
  have C := ev_C1 f
  --> C : C1 (fun x y => (ev x y) f) (fun x y => (ev x y) ((pd 0) f)) fun x y => (ev x y) ((pd 1) f)
  have h1 := h _ _ _ C (fun hc y => by have := (hf 0 y).1; rw [sgnx, if_pos hc, neg_zero] at this; /-> hc : c = 2;  y : ℝ;  this : (ev 0 y) f = -1 * (ev 0 y) f  ⊢ (ev 0 y) f = 0 -/ linarith)
    (fun hc x => by have := (hf x 0).2; rw [sgny, if_neg hc, neg_zero] at this; linarith) hz
  --> h1 : 0 ≤ J2 0 R 0 R (dens spring Λ (fun x y => (ev x y) f) (fun x y => (ev x y) ((pd 0) f)) fun x y => (ev x y) ((pd 1) f))
  obtain ⟨M, hM, z, z0, z1⟩ := ((Filter.eventually_ge_atTop R).and ((ev_far f).and ((ev_far (pd 0 f)).and (ev_far (pd 1 f))))).exists
  --> M : ℝ;  hM : R ≤ M;  z : ∀ (x y : ℝ), M ≤ |x| ∨ M ≤ |y| → (ev x y) f = 0
  --> z0 : ∀ (x y : ℝ), M ≤ |x| ∨ M ≤ |y| → (ev x y) ((pd 0) f) = 0
  --> z1 : ∀ (x y : ℝ), M ≤ |x| ∨ M ≤ |y| → (ev x y) ((pd 1) f) = 0
  have h2 := h1.trans (outside_box C hΛ s0 hR hM fun x => ⟨z _ _ (.inl (le_abs_self M)), z _ _ (.inr (le_abs_self M))⟩)
  --> h2 : 0 ≤ J2 0 M 0 M (dens spring Λ (fun x y => (ev x y) f) (fun x y => (ev x y) ((pd 0) f)) fun x y => (ev x y) ((pd 1) f))
  have cd := C.dens spring Λ
  --> cd : Continuous fun p => dens spring Λ (fun x y => (ev x y) f) (fun x y => (ev x y) ((pd 0) f)) (fun x y => (ev x y) ((pd 1) f)) p.1 p.2
  set G := dens spring Λ (fun x y => ev x y f) (fun x y => ev x y (pd 0 f)) (fun x y => ev x y (pd 1 f)) with hG
  have e : ⟪Ham f, f⟫ - Λ * ⟪f, f⟫ = ∫ y, ∫ x, G x y := by
    have i1 := ((pd 0 f).int (pd 0 f)).fun_add ((pd 1 f).int (pd 1 f))
    --> i1 : Integrable (fun i => ((pd 0) f).fn i * ((pd 0) f).fn i + ((pd 1) f).fn i * ((pd 1) f).fn i) volume
    have i2 := (pot f - Λ • f).int f
    --> i2 : Integrable (fun x => (pot f - Λ • f).fn x * f.fn x) volume
    rw [Ham_form, add_sub_assoc, ← real_inner_smul_left, ← inner_sub_left]
    --> ⊢ ⟪(pd 0) f, (pd 0) f⟫ + ⟪(pd 1) f, (pd 1) f⟫ + ⟪pot f - Λ • f, f⟫ = ∫ (y : ℝ) (x : ℝ), G x y
    simp only [D.inner_def]
    --> ⊢ ((∫ (x : Fin 2 → ℝ), ((pd 0) f).fn x * ((pd 0) f).fn x) + ∫ (x : Fin 2 → ℝ), ((pd 1) f).fn x * ((pd 1) f).fn x) + ∫ (x : Fin 2 → ℝ), (pot f - Λ • f).fn x * f.fn x = ∫ (y : ℝ) (x : ℝ), G x y
    rw [← integral_add (D.int _ _) (D.int _ _), ← integral_add i1 i2, (iterated (i1.fun_add i2)).1]
    --> ⊢ ∫ (y : ℝ) (x : ℝ), ((pd 0) f).fn ![x, y] * ((pd 0) f).fn ![x, y] + ((pd 1) f).fn ![x, y] * ((pd 1) f).fn ![x, y] + (pot f - Λ • f).fn ![x, y] * f.fn ![x, y] = ∫ (y : ℝ) (x : ℝ), G x y
    congr 1; funext y; congr 1; funext x
    --> y x : ℝ
    --> ⊢ ((pd 0) f).fn ![x, y] * ((pd 0) f).fn ![x, y] + ((pd 1) f).fn ![x, y] * ((pd 1) f).fn ![x, y] + (pot f - Λ • f).fn ![x, y] * f.fn ![x, y] = G x y
    show ev x y (pd 0 f) * ev x y (pd 0 f) + ev x y (pd 1 f) * ev x y (pd 1 f) +
      ((x^2 * y^2 + spring * (x^2 + y^2)) * ev x y f - Λ * ev x y f) * ev x y f = _
    --> ⊢ (ev x y) ((pd 0) f) * (ev x y) ((pd 0) f) + (ev x y) ((pd 1) f) * (ev x y) ((pd 1) f) + ((x ^ 2 * y ^ 2 + spring * (x ^ 2 + y ^ 2)) * (ev x y) f - Λ * (ev x y) f) * (ev x y) f = G x y
    simp only [hG, dens]; /-> ⊢ … = (ev x y) ((pd 0) f) ^ 2 + (ev x y) ((pd 1) f) ^ 2 + (x ^ 2 * y ^ 2 + spring * (x ^ 2 + y ^ 2) - Λ) * (ev x y) f ^ 2 -/ ring
  have Gz (x y : ℝ) (h : M ≤ |x| ∨ M ≤ |y|) : G x y = 0 := by simp [hG, dens, z x y h, z0 x y h, z1 x y h]
  have Ge (x y : ℝ) : G (-x) y = G x y ∧ G x (-y) = G x y := by
    have h1 (x y : ℝ) := (hf x y).1
    --> h1 : ∀ (x y : ℝ), (ev (-x) y) f = sgnx c * (ev x y) f
    have h2 (x y : ℝ) := (hf x y).2
    --> h2 : ∀ (x y : ℝ), (ev x (-y)) f = sgny c * (ev x y) f
    have d0 (x y : ℝ) := (C.dx y x).deriv.symm
    --> d0 : ∀ (x y : ℝ), (ev x y) ((pd 0) f) = deriv (fun x => (ev x y) f) x
    have d1 (x y : ℝ) := (C.dy x y).deriv.symm
    --> d1 : ∀ (x y : ℝ), (ev x y) ((pd 1) f) = deriv (fun y => (ev x y) f) y
    have sx : sgnx c ^ 2 = 1 := by unfold sgnx; /-> ⊢ (if c = 2 then -1 else 1) ^ 2 = 1 -/ split_ifs <;> simp
    have sy : sgny c ^ 2 = 1 := by unfold sgny; /-> ⊢ (if c = 0 then 1 else -1) ^ 2 = 1 -/ split_ifs <;> simp
    simp only [hG, dens, d0, d1, deriv_parity (f := fun x => ev x y f) (h1 · y), deriv_parity (f := fun y => ev x y f) (h2 x),
      h1, h2, deriv_const_mul_field', mul_pow, neg_sq, sx, sy, one_mul, and_self]
  clear_value G
  have M0 : 0 ≤ M := by linarith
  have e1 (y : ℝ) := even_integral (F := fun x => G x y) M0 (by fun_prop) (fun x => (Ge x y).1) fun x hx => Gz x y (.inl hx)
  --> e1 : ∀ (y : ℝ), ∫ (x : ℝ), G x y = 2 * J 0 M fun x => G x y
  simp only [e1, integral_const_mul] at e
  --> e : ⟪Ham f, f⟫ - Λ * ⟪f, f⟫ = 2 * ∫ (a : ℝ), J 0 M fun x => G x a
  rw [even_integral M0 (by fun_prop) (fun y => J_congr fun x => (Ge x y).2) fun y hy => by simp [Gz _ y (.inr hy), J]] at e
  --> e : ⟪Ham f, f⟫ - Λ * ⟪f, f⟫ = 2 * (2 * J 0 M fun a => J 0 M fun x => G x a)
  unfold J2 at h2; /-> h2 : 0 ≤ J 0 M fun y => J 0 M fun x => G x y -/ linarith

end YM
end

/-! ## Smoothing: sums of products of functions with a weak second derivative are trial states -/
noncomputable section
namespace YM
open Finset MeasureTheory Filter Topology
open scoped RealInnerProductSpace Convolution

def Small (C : ℝ) (f : ℝ → ℝ) : Prop := ∀ x, |f x| ≤ C ∧ (C ≤ |x| → f x = 0)
def Bdd (f : ℝ → ℝ) : Prop := Integrable f ∧ ∃ C, Small C f
def Conv (F : ℕ → ℝ → ℝ) (f : ℝ → ℝ) : Prop :=
  (∀ n, Continuous (F n)) ∧ (∃ C, ∀ n, Small C (F n)) ∧ ∀ᵐ x, Tendsto (fun n => F n x) atTop (𝓝 (f x))

variable {F G : ℕ → ℝ → ℝ} {f g f2 : ℝ → ℝ}

lemma Conv.mulX (h : Conv F f) (s : ℝ) : Conv (fun n x => (x^2 + s) * F n x) fun x => (x^2 + s) * f x := by
  obtain ⟨hc, ⟨C, hC⟩, ht⟩ := h
  --> hc : ∀ (n : ℕ), Continuous (F n);  ht : ∀ᵐ (x : ℝ), Tendsto (fun n => F n x) atTop (𝓝 (f x));  C : ℝ
  --> hC : ∀ (n : ℕ), Small C (F n)
  have C0 := (abs_nonneg _).trans (hC 0 0).1
  --> C0 : 0 ≤ C
  have : 0 ≤ (C^2 + |s|) * C := by positivity
  refine ⟨fun n => by have := hc n; fun_prop, ⟨(C^2 + |s|) * C + C, fun n x => ⟨?_, fun h => ?_⟩⟩, ht.mono fun x h => h.const_mul _⟩
  --> n : ℕ;  x : ℝ  ⊢ |(fun n x => (x ^ 2 + s) * F n x) n x| ≤ (C ^ 2 + |s|) * C + C
  · rcases le_total C |x| with h | h
    --> h : C ≤ |x|
    · simp only [(hC n x).2 h, mul_zero, abs_zero]; /-> ⊢ 0 ≤ (C ^ 2 + |s|) * C + C -/ positivity
    --> h : |x| ≤ C
    · refine le_trans ?_ (le_add_of_nonneg_right C0)
      --> ⊢ |(fun n x => (x ^ 2 + s) * F n x) n x| ≤ (C ^ 2 + |s|) * C
      rw [abs_mul]
      --> ⊢ |x ^ 2 + s| * |F n x| ≤ (C ^ 2 + |s|) * C
      refine mul_le_mul ((abs_add_le _ _).trans ?_) (hC n x).1 (abs_nonneg _) (by positivity)
      --> ⊢ |x ^ 2| + |s| ≤ C ^ 2 + |s|
      rw [abs_pow]; /-> ⊢ |x| ^ 2 + |s| ≤ C ^ 2 + |s| -/ gcongr
  --> n : ℕ;  x : ℝ;  h : (C ^ 2 + |s|) * C + C ≤ |x|  ⊢ (fun n x => (x ^ 2 + s) * F n x) n x = 0
  · simp [(hC n x).2 (by linarith)]

lemma Conv.tendsto (h : Conv F f) (h' : Conv G g) :
    Tendsto (fun n => ∫ x, F n x * G n x) atTop (𝓝 (∫ x, f x * g x)) := by
  obtain ⟨hc, ⟨C, hC⟩, ht⟩ := h
  --> hc : ∀ (n : ℕ), Continuous (F n);  ht : ∀ᵐ (x : ℝ), Tendsto (fun n => F n x) atTop (𝓝 (f x));  C : ℝ
  --> hC : ∀ (n : ℕ), Small C (F n)
  obtain ⟨hc', ⟨C', hC'⟩, ht'⟩ := h'
  --> hc' : ∀ (n : ℕ), Continuous (G n);  ht' : ∀ᵐ (x : ℝ), Tendsto (fun n => G n x) atTop (𝓝 (g x))
  --> C' : ℝ;  hC' : ∀ (n : ℕ), Small C' (G n)
  refine tendsto_integral_of_dominated_convergence ((Set.Icc (-C) C).indicator fun _ => C * C')
    (fun n => ((hc n).mul (hc' n)).aestronglyMeasurable)
    (continuous_const.integrableOn_Icc.integrable_indicator measurableSet_Icc) (fun n => .of_forall fun x => ?_)
    ((ht.and ht').mono fun x h => h.1.mul h.2)
  --> n : ℕ;  x : ℝ  ⊢ ‖F n x * G n x‖ ≤ (Set.Icc (-C) C).indicator (fun x => C * C') x
  by_cases h : x ∈ Set.Icc (-C) C
  --> h : x ∈ Set.Icc (-C) C
  · rw [Set.indicator_of_mem h]; /-> ⊢ ‖F n x * G n x‖ ≤ C * C' -/ exact norm_mul_le_of_le (hC n x).1 (hC' n x).1
  --> h : x ∉ Set.Icc (-C) C
  · simp [Set.indicator_of_notMem h, (hC n x).2 (le_of_not_ge (mt abs_le.1 h))]

def bump (n : ℕ) : ContDiffBump (0 : ℝ) := ⟨1 / (n + 1) / 2, 1 / (n + 1), by positivity, half_lt_self (by positivity)⟩
def rho (n : ℕ) : ℝ → ℝ := (bump n).normed volume
def cv (r f : ℝ → ℝ) : ℝ → ℝ := r ⋆[ContinuousLinearMap.lsmul ℝ ℝ, volume] f
lemma cv_def (r f : ℝ → ℝ) (x : ℝ) : cv r f x = ∫ t, r t * f (x - t) := rfl
lemma cv_swap (r f : ℝ → ℝ) (x : ℝ) : cv r f x = ∫ t, f t * r (x - t) := by
  simp only [cv, convolution_lsmul_swap, smul_eq_mul, mul_comm]

lemma Bdd.smooth (h : Bdd f) (n : ℕ) : ContDiff ℝ (⊤ : ℕ∞) (cv (rho n) f) :=
  (bump n).hasCompactSupport_normed.contDiff_convolution_left _ (bump n).contDiff_normed h.1.locallyIntegrable

lemma Bdd.conv (h : Bdd f) : Conv (fun n => cv (rho n) f) f := by
  obtain ⟨C, hC⟩ := h.2
  --> C : ℝ;  hC : Small C f
  refine ⟨fun n => (h.smooth n).continuous, ⟨C + 1, fun n x => ⟨?_, fun hx => ?_⟩⟩, ?_⟩
  --> n : ℕ;  x : ℝ  ⊢ |(fun n => cv (rho n) f) n x| ≤ C + 1
  · refine le_trans (norm_integral_le_of_norm_le (f := fun t => rho n t * f (x - t))
      (((bump n).integrable_normed (μ := volume)).mul_const C) (.of_forall fun t => ?_)) ?_
    --> t : ℝ  ⊢ ‖rho n t * f (x - t)‖ ≤ (bump n).normed volume t * C
    · exact norm_mul_le_of_le (abs_of_nonneg ((bump n).nonneg_normed t)).le (hC _).1
    --> ⊢ ∫ (x : ℝ), (bump n).normed volume x * C ≤ C + 1
    · rw [integral_mul_const, (bump n).integral_normed]; /-> ⊢ 1 * C ≤ C + 1 -/ linarith
  --> n : ℕ;  x : ℝ;  hx : C + 1 ≤ |x|  ⊢ (fun n => cv (rho n) f) n x = 0
  · refine integral_eq_zero_of_ae (.of_forall fun t => ?_)
    --> t : ℝ  ⊢ (fun t => ((ContinuousLinearMap.lsmul ℝ ℝ) (rho n t)) (f (x - t))) t = 0 t
    show rho n t * f (x - t) = 0
    refine mul_eq_zero.2 (or_iff_not_imp_left.2 fun ht => (hC _).2 ?_)
    --> ht : ¬rho n t = 0  ⊢ C ≤ |x - t|
    have h1 : t ∈ Function.support ((bump n).normed volume) := ht
    rw [(bump n).support_normed_eq, mem_ball_zero_iff, Real.norm_eq_abs] at h1
    --> h1 : |t| < (bump n).rOut
    have h2 : (bump n).rOut ≤ 1 := (div_le_one (by positivity)).2 (by simp)
    linarith [abs_sub_abs_le_abs_sub x t]
  --> ⊢ ∀ᵐ (x : ℝ), Tendsto (fun n => (fun n => cv (rho n) f) n x) atTop (𝓝 (f x))
  · exact ContDiffBump.ae_convolution_tendsto_right_of_locallyIntegrable (φ := bump) (K := 2)
      tendsto_one_div_add_atTop_nhds_zero_nat (.of_forall fun n => by simp only [bump]; linarith) h.1.locallyIntegrable

/-- `f2` is the second derivative of `f` in the weak sense. -/
def Weak (f f2 : ℝ → ℝ) : Prop := ∀ v v1 v2 : ℝ → ℝ, (∀ x, HasDerivAt v (v1 x) x) → (∀ x, HasDerivAt v1 (v2 x) x) →
  Continuous v2 → ∫ x, f x * v2 x = ∫ x, f2 x * v x

lemma Weak.dd (hw : Weak f f2) (h : Bdd f) (n : ℕ) : dd (cv (rho n) f) = cv (rho n) f2 := by
  have d (r : ℝ → ℝ) (h1 : ContDiff ℝ (⊤ : ℕ∞) r) (h2 : HasCompactSupport r) : deriv (cv r f) = cv (deriv r) f :=
    funext fun x => (h2.hasDerivAt_convolution_left _ (h1.of_le (by simp)) h.1.locallyIntegrable x).deriv
  have s0 : ContDiff ℝ (⊤ : ℕ∞) (rho n) := (bump n).contDiff_normed
  have c0 : HasCompactSupport (rho n) := (bump n).hasCompactSupport_normed
  obtain ⟨d0, s1⟩ := contDiff_infty_iff_deriv.1 s0
  --> d0 : Differentiable ℝ (rho n);  s1 : ContDiff ℝ (↑⊤) (deriv (rho n))
  obtain ⟨d1, s2⟩ := contDiff_infty_iff_deriv.1 s1
  --> d1 : Differentiable ℝ (deriv (rho n));  s2 : ContDiff ℝ (↑⊤) (deriv (deriv (rho n)))
  funext x
  --> x : ℝ  ⊢ YM.dd (cv (rho n) f) x = cv (rho n) f2 x
  rw [YM.dd, d _ s0 c0, d _ s1 c0.deriv, cv_swap, cv_swap]
  --> ⊢ ∫ (t : ℝ), f t * deriv (deriv (rho n)) (x - t) = ∫ (t : ℝ), f2 t * rho n (x - t)
  exact hw _ (fun t => -deriv (rho n) (x - t)) _ (fun t => (d0 _).hasDerivAt.comp_const_sub x t)
    (fun t => ((d1 _).hasDerivAt.comp_const_sub x t).fun_neg.congr_deriv (neg_neg _)) (s2.continuous.comp (by fun_prop))

def op (f f2 : ℝ → ℝ) : Fin 3 → ℝ → ℝ := ![f, f2, fun x => (x^2 + spring) * f x]

/-- A function of parity `σ`, with its weak second derivative. -/
def Good (σ : ℝ) (f f2 : ℝ → ℝ) : Prop := Bdd f ∧ Bdd f2 ∧ Weak f f2 ∧ ∀ x, f (-x) = σ * f x

lemma Good.approx {σ : ℝ} (h : Good σ f f2) : ∃ F : ℕ → ℝ → ℝ, (∀ n, F n = cv (rho n) f) ∧ (∀ n, ContDiff ℝ (⊤ : ℕ∞) (F n)) ∧
    (∀ n x, F n (-x) = σ * F n x) ∧ ∀ t, Conv (fun n => op (F n) (dd (F n)) t) (op f f2 t) := by
  obtain ⟨h1, h2, hw, hp⟩ := h
  --> h1 : Bdd f;  h2 : Bdd f2;  hw : Weak f f2;  hp : ∀ (x : ℝ), f (-x) = σ * f x
  refine ⟨_, fun _ => rfl, h1.smooth, fun n x => ?_, fun t => ?_⟩
  --> n : ℕ;  x : ℝ  ⊢ cv (rho n) f (-x) = σ * cv (rho n) f x
  · rw [cv_def, cv_def, ← integral_neg_eq_self, ← integral_const_mul]
    --> ⊢ ∫ (x_1 : ℝ), rho n (-x_1) * f (-x - -x_1) = ∫ (a : ℝ), σ * (rho n a * f (x - a))
    congr 1; funext t
    --> t : ℝ  ⊢ rho n (-t) * f (-x - -t) = σ * (rho n t * f (x - t))
    rw [← neg_sub', hp, rho, (bump n).normed_neg]; /-> ⊢ (bump n).normed volume t * (σ * f (x - t)) = σ * ((bump n).normed volume t * f (x - t)) -/ ring
  --> t : Fin 3  ⊢ Conv (fun n => op (cv (rho n) f) (dd (cv (rho n) f)) t) (op f f2 t)
  · simp only [hw.dd h1]
    --> ⊢ Conv (fun n => op (cv (rho n) f) (cv (rho n) f2) t) (op f f2 t)
    fin_cases t
    --> ⊢ Conv (fun n => op (cv (rho n) f) (cv (rho n) f2) ((fun i => i) ⟨0, ⋯⟩)) (op f f2 ((fun i => i) ⟨0, ⋯⟩))
    exacts [h1.conv, h2.conv, h1.conv.mulX spring]

variable {ι : Type} [Fintype ι]

def ox : Fin 4 → Fin 3 := ![2, 1, 0, 0]
def oy : Fin 4 → Fin 3 := ![2, 0, 1, 0]
def cR (e : ℝ) : Fin 4 → ℝ := ![1, -1, -1, -(e + spring^2)]
def cF : Fin 4 → ℝ := ![0, 0, 0, 1]

def bil (w : ι → ℝ) (f g : ι → Fin 3 → ℝ → ℝ) (α β : Fin 4 → ℝ) : ℝ :=
  ∑ p : Fin 4 × ι, ∑ q : Fin 4 × ι, α p.1 * w p.2 * (β q.1 * w q.2) *
    ((∫ x, f p.2 (ox p.1) x * f q.2 (ox q.1) x) * ∫ y, g p.2 (oy p.1) y * g q.2 (oy q.1) y)

lemma dd_sum (F : ι → ℝ → ℝ) (h : ∀ r, ContDiff ℝ (⊤ : ℕ∞) (F r)) (c : ι → ℝ) :
    dd (fun x => ∑ r, c r * F r x) = fun x => ∑ r, c r * dd (F r) x := by
  have d (F : ι → ℝ → ℝ) (h : ∀ r, ContDiff ℝ (⊤ : ℕ∞) (F r)) :
      deriv (fun x => ∑ r, c r * F r x) = fun x => ∑ r, c r * deriv (F r) x :=
    funext fun x => (HasDerivAt.fun_sum fun r _ => ((contDiff_infty_iff_deriv.1 (h r)).1 x).hasDerivAt.const_mul (c r)).deriv
  rw [dd, d F h, d _ fun r => (contDiff_infty_iff_deriv.1 (h r)).2]; /-> ⊢ (fun x => ∑ r, c r * deriv (deriv (F r)) x) = fun x => ∑ r, c r * dd (F r) x -/ rfl

theorem tri_of_products {a b e κ γ : ℝ} {f f2 g g2 : ι → ℝ → ℝ} (hf : ∀ r, Good a (f r) (f2 r)) (hg : ∀ r, Good b (g r) (g2 r))
    (w : ι → ℝ) {P : Prop} {s : ℝ} (π : ι ≃ ι) (hP : P → ∀ r, f (π r) = g r ∧ g (π r) = f r ∧ w (π r) = s * w r)
    (B : (Fin 4 → ℝ) → (Fin 4 → ℝ) → ℝ) (hB : ∀ α β, bil w (fun r => op (f r) (f2 r)) (fun r => op (g r) (g2 r)) α β = B α β)
    (h : B (cR e) (cR e) + γ * |B (cR e) cF| < κ * B cF cF) : Tri Ham (Sector a b ⊓ Mirror P s) e κ γ := by
  choose F eF sF pF cvF using fun r => (hf r).approx
  --> F : ι → ℕ → ℝ → ℝ;  eF : ∀ (r : ι) (n : ℕ), F r n = cv (rho n) (f r)
  --> sF : ∀ (r : ι) (n : ℕ), ContDiff ℝ (↑⊤) (F r n)
  --> pF : ∀ (r : ι) (n : ℕ) (x : ℝ), F r n (-x) = a * F r n x
  --> cvF : ∀ (r : ι) (t : Fin 3), Conv (fun n => op (F r n) (dd (F r n)) t) (op (f r) (f2 r) t)
  choose G eG sG pG cvG using fun r => (hg r).approx
  --> G : ι → ℕ → ℝ → ℝ;  eG : ∀ (r : ι) (n : ℕ), G r n = cv (rho n) (g r)
  --> sG : ∀ (r : ι) (n : ℕ), ContDiff ℝ (↑⊤) (G r n)
  --> pG : ∀ (r : ι) (n : ℕ) (x : ℝ), G r n (-x) = b * G r n x
  --> cvG : ∀ (r : ι) (t : Fin 3), Conv (fun n => op (G r n) (dd (G r n)) t) (op (g r) (g2 r) t)
  have lim (α β : Fin 4 → ℝ) : Tendsto (fun n => bil w (fun r => op (F r n) (dd (F r n))) (fun r => op (G r n) (dd (G r n))) α β)
      atTop (𝓝 (B α β)) := by
    rw [← hB]
    --> ⊢ Tendsto … atTop (𝓝 (bil w (fun r => op (f r) (f2 r)) (fun r => op (g r) (g2 r)) α β))
    exact tendsto_finsetSum _ fun p _ => tendsto_finsetSum _ fun q _ =>
      (((cvF _ _).tendsto (cvF _ _)).mul ((cvG _ _).tendsto (cvG _ _))).const_mul _
  obtain ⟨n, hn⟩ := (((lim _ _).add ((lim _ _).abs.const_mul γ)).eventually_lt ((lim _ _).const_mul κ) h).exists
  --> n : ℕ
  --> hn : bil w (fun r => op (F r n) (dd (F r n))) (fun r => op (G r n) (dd (G r n))) (cR e) (cR e) + γ * |bil w (fun r => op (F r n) (dd (F r n))) (fun r => op (G r n) (dd (G r n))) (cR e) cF| < κ * bil w (fun r => op (F r n) (dd (F r n))) (fun r => op (G r n) (dd (G r n))) cF cF
  have far {F : ℕ → ℝ → ℝ} {f : ℝ → ℝ} (h : Conv F f) : ∀ᶠ M in atTop, ∀ x, M ≤ |x| → F n x = 0 := by
    obtain ⟨C, hC⟩ := h.2.1
    --> C : ℝ;  hC : ∀ (n : ℕ), Small C (F n)
    exact (eventually_ge_atTop C).mono fun M hM x hx => (hC n x).2 (hM.trans hx)
  have int {F G : ℕ → ℝ → ℝ} {f g : ℝ → ℝ} (h : Conv F f) (h' : Conv G g) : Integrable fun x => F n x * G n x := by
    obtain ⟨M, hM⟩ := (far h).exists
    --> M : ℝ;  hM : ∀ (x : ℝ), M ≤ |x| → F n x = 0
    exact ((h.1 n).mul (h'.1 n)).integrable_of_hasCompactSupport (HasCompactSupport.intro (isCompact_Icc (a := -M) (b := M))
      fun x hx => hM x (le_of_not_ge (mt abs_le.1 hx))).mul_right
  obtain ⟨M, hM⟩ := (eventually_all.2 fun r => (far (cvF r 0)).and (far (cvG r 0))).exists
  --> M : ℝ
  --> hM : ∀ (i : ι), (∀ (x : ℝ), M ≤ |x| → op (F i n) (dd (F i n)) 0 x = 0) ∧ ∀ (x : ℝ), M ≤ |x| → op (G i n) (dd (G i n)) 0 x = 0
  obtain ⟨φ, hφ⟩ := exists_D (fun x y => ∑ r, w r * F r n x * G r n y)
    (ContDiff.sum fun r _ => (contDiff_const.mul ((sF r n).comp (contDiff_apply ℝ ℝ 0))).mul ((sG r n).comp (contDiff_apply ℝ ℝ 1))) M
    fun x y h => sum_eq_zero fun r _ => mul_eq_zero.2 (h.imp (fun h => mul_eq_zero_of_right _ ((hM r).1 x h)) ((hM r).2 y))
  --> φ : D;  hφ : ∀ (x y : ℝ), (ev x y) φ = ∑ r, w r * F r n x * G r n y
  refine ⟨φ, ⟨fun x y => by simp only [hφ, pF, pG, mul_sum]; constructor <;> exact sum_congr rfl fun _ _ => by ring, fun p x y => ?_⟩, ?_⟩
  --> p : P;  x y : ℝ  ⊢ (ev y x) φ = s * (ev x y) φ
  · rw [hφ, hφ, ← π.sum_comp, mul_sum]
    --> ⊢ ∑ i, w (π i) * F (π i) n y * G (π i) n x = ∑ i, s * (w i * F i n x * G i n y)
    exact sum_congr rfl fun r _ => by simp only [eF, eG, hP p r]; /-> r : ι;  x✝ : r ∈ univ  ⊢ s * w r * cv (rho n) (g r) y * cv (rho n) (f r) x = s * (w r * cv (rho n) (f r) x * cv (rho n) (g r) y) -/ ring
  --> ⊢ ⟪Ham φ - e • φ, Ham φ - e • φ⟫ + γ * |⟪Ham φ - e • φ, φ⟫| < κ * ⟪φ, φ⟫
  let U (p : Fin 4 × ι) := op (F p.2 n) (dd (F p.2 n)) (ox p.1)
  let V (p : Fin 4 × ι) := op (G p.2 n) (dd (G p.2 n)) (oy p.1)
  have e0 (x y : ℝ) : ev x y φ = ∑ p : Fin 4 × ι, cF p.1 * w p.2 * (U p x * V p y) := by
    simp [hφ, Fintype.sum_prod_type, Fin.sum_univ_four, cF, U, V, ox, oy, op, mul_assoc]
  have e1 (x y : ℝ) : ev x y (Ham φ - e • φ) = ∑ p : Fin 4 × ι, cR e p.1 * w p.2 * (U p x * V p y) := by
    have d1 := dd_sum (fun r => F r n) (fun r => sF r n) fun r => w r * G r n y
    --> d1 : (dd fun x => ∑ r, w r * G r n y * F r n x) = fun x => ∑ r, w r * G r n y * dd (F r n) x
    simp only [mul_right_comm (w _) (G _ n y)] at d1
    --> d1 : (dd fun x => ∑ x_1, w x_1 * F x_1 n x * G x_1 n y) = fun x => ∑ x_1, w x_1 * dd (F x_1 n) x * G x_1 n y
    simp only [map_sub, map_smul, ev_Ham, hφ, d1, dd_sum (fun r => G r n) (fun r => sG r n), Fintype.sum_prod_type, Fin.sum_univ_four,
      smul_eq_mul, mul_sum, ← sum_add_distrib, ← sum_sub_distrib]
    --> ⊢ ∑ x_1, ((x ^ 2 * y ^ 2 + spring * (x ^ 2 + y ^ 2)) * (w x_1 * F x_1 n x * G x_1 n y) - w x_1 * dd (F x_1 n) x * G x_1 n y - w x_1 * F x_1 n x * dd (G x_1 n) y - e * (w x_1 * F x_1 n x * G x_1 n y)) = ∑ x_1, (cR e 0 * w x_1 * (U (0, x_1) x * V (0, x_1) y) + cR e 1 * w x_1 * (U (1, x_1) x * V (1, x_1) y) + cR e 2 * w x_1 * (U (2, x_1) x * V (2, x_1) y) + cR e 3 * w x_1 * (U (3, x_1) x * V (3, x_1) y))
    exact sum_congr rfl fun r _ => by simp [cR, U, V, ox, oy, op]; /-> r : ι;  x✝ : r ∈ univ  ⊢ … * (w r * F r n x * G r n y) - w r * dd (F r n) x * G r n y - w r * F r n x * dd (G r n) y - e * (w r * F r n x * G r n y) = w r * ((x ^ 2 + spring) * F r n x * ((y ^ 2 + spring) * G r n y)) + -(w r * (dd (F r n) x * G r n y)) + -(w r * (F r n x * dd (G r n) y)) + (-spring ^ 2 + -e) * w r * (F r n x * G r n y) -/ ring
  have key {u v : D} {α β : Fin 4 → ℝ} (hu : ∀ x y, ev x y u = ∑ p : Fin 4 × ι, α p.1 * w p.2 * (U p x * V p y))
      (hv : ∀ x y, ev x y v = ∑ p : Fin 4 × ι, β p.1 * w p.2 * (U p x * V p y)) :
      ⟪u, v⟫ = bil w (fun r => op (F r n) (dd (F r n))) (fun r => op (G r n) (dd (G r n))) α β := by
    have ii (W : Fin 4 × ι → ℝ → ℝ) (hW : ∀ p q, Integrable fun x => W p x * W q x) (c : Fin 4 × ι → Fin 4 × ι → ℝ) :
        ∫ x, ∑ p, ∑ q, c p q * (W p x * W q x) = ∑ p, ∑ q, c p q * ∫ x, W p x * W q x := by
      rw [integral_finsetSum _ fun p _ => integrable_finsetSum _ fun q _ => (hW p q).const_mul _]
      --> ⊢ ∑ i, ∫ (a : ℝ), ∑ i_1, c i i_1 * (W i a * W i_1 a) ∂volume = ∑ p, ∑ q, c p q * ∫ (x : ℝ), W p x * W q x
      refine sum_congr rfl fun p _ => ?_
      --> p : Fin 4 × ι;  x✝ : p ∈ univ
      --> ⊢ ∫ (a : ℝ), ∑ i, c p i * (W p a * W i a) ∂volume = ∑ q, c p q * ∫ (x : ℝ), W p x * W q x
      rw [integral_finsetSum _ fun q _ => (hW p q).const_mul _]; /-> ⊢ ∑ i, ∫ (a : ℝ), c p i * (W p a * W i a) ∂volume = ∑ q, c p q * ∫ (x : ℝ), W p x * W q x -/ simp only [integral_const_mul]
    have s1 (y : ℝ) : ∫ x, ev x y u * ev x y v = ∑ p, ∑ q, (α p.1 * w p.2 * (β q.1 * w q.2) * ∫ x, U p x * U q x) * (V p y * V q y) := by
      refine Eq.trans ?_ ((ii U (fun p q => int (cvF _ _) (cvF _ _)) fun p q => α p.1 * w p.2 * (β q.1 * w q.2) * (V p y * V q y)).trans ?_)
      --> ⊢ ∫ (x : ℝ), (ev x y) u * (ev x y) v = ∫ (x : ℝ), ∑ p, ∑ q, α p.1 * w p.2 * (β q.1 * w q.2) * (V p y * V q y) * (U p x * U q x)
      · congr 1; funext x; rw [hu, hv, sum_mul_sum]
        --> x : ℝ  ⊢ ∑ i, ∑ j, α i.1 * w i.2 * (U i x * V i y) * (β j.1 * w j.2 * (U j x * V j y)) = …
        exact sum_congr rfl fun _ _ => sum_congr rfl fun _ _ => by ring
      --> ⊢ ∑ p, ∑ q, α p.1 * w p.2 * (β q.1 * w q.2) * (V p y * V q y) * ∫ (x : ℝ), U p x * U q x = …
      · exact sum_congr rfl fun _ _ => sum_congr rfl fun _ _ => by ring
    rw [inner_ev]; simp only [s1]
    --> ⊢ ∫ (y : ℝ), ∑ p, ∑ q, (α p.1 * w p.2 * (β q.1 * w q.2) * ∫ (x : ℝ), U p x * U q x) * (V p y * V q y) = …
    rw [ii V fun p q => int (cvG _ _) (cvG _ _)]
    --> ⊢ ∑ p, ∑ q, … * ∫ (x : ℝ), V p x * V q x = …
    exact sum_congr rfl fun _ _ => sum_congr rfl fun _ _ => mul_assoc _ _ _
  rwa [key e1 e1, key e1 e0, key e0 e0]

end YM
end

/-! ## Piecewise polynomials, from their values and slopes at the knots and the moments of their second derivative -/
noncomputable section
namespace YM
open Finset MeasureTheory
open Numerics (knot na rad step band mass spr)

def opW (a : ℕ) (c : ℕ → ℝ) (k : ℕ) : ℝ :=
  if k = 0 then (c 1 - c 3) / 2 / rad a else if k = 1 then ((c 1 + c 3) / 2 - (c 0 - c 2) / 2 / rad a) / rad a else c (k + 2)
def intD (a : ℕ) (c w : ℕ → ℝ) (k : ℕ) : ℝ := if k = 0 then (c 0 - c 2) / 2 / rad a else step a k * (w (k - 1) - w (k + 1))
def intU (a : ℕ) (c d : ℕ → ℝ) (k : ℕ) : ℝ := if k = 0 then (c 0 + c 2) / 2 - rad a * d 1 else step a k * (d (k - 1) - d (k + 1))
def opU (a : ℕ) (c : ℕ → ℝ) (k : ℕ) : ℝ := intU a c (intD a c (opW a c)) k
def mulX (a : ℕ) (f : ℕ → ℝ) (k : ℕ) : ℝ :=
  band a k 0 * f (k - 2) + band a k 1 * f (k - 1) + band a k 2 * f k + band a k 3 * f (k + 1) + band a k 4 * f (k + 2)
def mo (t : Fin 3) (a : ℕ) (c : ℕ → ℝ) (k : ℕ) : ℝ := ![opU a c k, opW a c k, mulX a (opU a c) k] t

lemma mo_zero {c : ℕ → ℝ} {n : ℕ} (hn : 2 ≤ n) (h : ∀ i, n + 2 ≤ i → c i = 0) (t : Fin 3) (a k : ℕ) (hk : n + 4 ≤ k) :
    mo t a c k = 0 := by
  have h1 (k : ℕ) (hk : n ≤ k) : opW a c k = 0 := by rw [opW, if_neg (by omega), if_neg (by omega), h _ (by omega)]
  have h2 (k : ℕ) (hk : n + 1 ≤ k) : intD a c (opW a c) k = 0 := by
    rw [intD, if_neg (by omega), h1 _ (by omega), h1 _ (by omega)]; /-> ⊢ step a k * (0 - 0) = 0 -/ simp
  have h3 (k : ℕ) (hk : n + 2 ≤ k) : opU a c k = 0 := by
    rw [opU, intU, if_neg (by omega), h2 _ (by omega), h2 _ (by omega)]; simp
  fin_cases t <;> simp (disch := omega) [mo, mulX, h1, h3]

lemma mo_step (t : Fin 3) (a k : ℕ) (c d : ℕ → ℝ) (r : ℝ) :
    mo t a (fun i => r * c i + d i) k = r * mo t a c k + mo t a d k := by
  have h1 (k : ℕ) : opW a (fun i => r * c i + d i) k = r * opW a c k + opW a d k := by unfold opW; split_ifs <;> ring
  have h2 (k : ℕ) : intD a (fun i => r * c i + d i) (opW a fun i => r * c i + d i) k =
      r * intD a c (opW a c) k + intD a d (opW a d) k := by simp only [intD, h1]; /-> ⊢ (if k = 0 then (r * c 0 + d 0 - (r * c 2 + d 2)) / 2 / rad a else step a k * (r * opW a c (k - 1) + opW a d (k - 1) - (r * opW a c (k + 1) + opW a d (k + 1)))) = (r * if k = 0 then (c 0 - c 2) / 2 / rad a else step a k * (opW a c (k - 1) - opW a c (k + 1))) + if k = 0 then (d 0 - d 2) / 2 / rad a else step a k * (opW a d (k - 1) - opW a d (k + 1)) -/ split_ifs <;> ring
  have h3 (k : ℕ) : opU a (fun i => r * c i + d i) k = r * opU a c k + opU a d k := by
    simp only [opU, intU, h2]; split_ifs <;> ring
  fin_cases t
  --> ⊢ mo ((fun i => i) ⟨0, ⋯⟩) a (fun i => r * c i + d i) k = r * mo ((fun i => i) ⟨0, ⋯⟩) a c k + mo ((fun i => i) ⟨0, ⋯⟩) a d k
  · exact h3 k
  --> ⊢ mo ((fun i => i) ⟨1, ⋯⟩) a (fun i => r * c i + d i) k = r * mo ((fun i => i) ⟨1, ⋯⟩) a c k + mo ((fun i => i) ⟨1, ⋯⟩) a d k
  · exact h1 k
  --> ⊢ mo ((fun i => i) ⟨2, ⋯⟩) a (fun i => r * c i + d i) k = r * mo ((fun i => i) ⟨2, ⋯⟩) a c k + mo ((fun i => i) ⟨2, ⋯⟩) a d k
  · simp [mo, mulX, h3]; ring

lemma mo_null (t : Fin 3) (a k : ℕ) : mo t a (fun _ => 0) k = 0 := by
  simpa using mo_step t a k (fun _ => 0) (fun _ => 0) 1

lemma mo_sum {ι : Type} (S : Finset ι) (t : Fin 3) (a k : ℕ) (c : ι → ℕ → ℝ) (w : ι → ℝ) :
    mo t a (fun i => ∑ r ∈ S, w r * c r i) k = ∑ r ∈ S, w r * mo t a (c r) k := by
  induction S using Finset.cons_induction with
  --> ⊢ mo t a (fun i => ∑ r ∈ ∅, w r * c r i) k = ∑ r ∈ ∅, w r * mo t a (c r) k
  | empty => simp [mo_null]
  --> r : ι;  h : r ∉ S;  ih : mo t a (fun i => ∑ r ∈ S, w r * c r i) k = ∑ r ∈ S, w r * mo t a (c r) k
  --> ⊢ mo t a (fun i => ∑ r ∈ cons r S h, w r * c r i) k = ∑ r ∈ cons r S h, w r * mo t a (c r) k
  | cons r S h ih => simp only [sum_cons, mo_step, ih]

lemma antider {a b : ℝ} (hab : a < b) {g : ℝ → ℝ} (hg : Continuous g) (u v : ℝ) (h : (b - a) * mom a b 0 g = v - u) :
    ∃ f : ℝ → ℝ, (∀ x, HasDerivAt f (g x) x) ∧ f a = u ∧ f b = v ∧ ∀ k, mom a b k f =
      if k = 0 then (v + u) / 2 - (b - a) / 2 * mom a b 1 g else (b - a) / 2 / (2 * k + 1) * (mom a b (k-1) g - mom a b (k+1) g) := by
  obtain ⟨f, hf, ha⟩ : ∃ f : ℝ → ℝ, (∀ x, HasDerivAt f (g x) x) ∧ f a = u :=
    ⟨fun x => u + ∫ t in a..x, g t, fun x => (hg.integral_hasStrictDerivAt a x).hasDerivAt.const_add u, by simp⟩
  obtain ⟨h0, h1, h2⟩ := mom_deriv hab hf hg
  --> h0 : (b - a) * mom a b 0 g = f b - f a;  h1 : (b - a) * mom a b 1 g = f b + f a - 2 * mom a b 0 f
  --> h2 : ∀ (k : ℕ), (b - a) * mom a b (k + 2) g = (b - a) * mom a b k g - 2 * (2 * ↑k + 3) * mom a b (k + 1) f
  refine ⟨f, hf, ha, by linarith, fun k => ?_⟩
  --> k : ℕ
  rcases k with _ | k
  --> ⊢ mom a b 0 f = if 0 = 0 then … else (b - a) / 2 / (2 * ↑0 + 1) * (mom a b (0 - 1) g - mom a b (0 + 1) g)
  · rw [if_pos rfl]; /-> ⊢ mom a b 0 f = (v + u) / 2 - (b - a) / 2 * mom a b 1 g -/ linarith
  --> ⊢ mom a b (k + 1) f = if k + 1 = 0 then … else (b - a) / 2 / (2 * ↑(k + 1) + 1) * (mom a b (k + 1 - 1) g - mom a b (k + 1 + 1) g)
  · rw [if_neg (by omega), Nat.add_sub_cancel]; push_cast; field_simp; /-> ⊢ mom a b (k + 1) f * 2 * (2 * (↑k + 1) + 1) = (b - a) * (mom a b k g - mom a b (k + 1 + 1) g) -/ linear_combination h2 k

lemma cell_fun (hs : spr = spring) {a : ℕ} (hab : knot a < knot (a+1)) {c : ℕ → ℝ} {n : ℕ} (hn : 2 ≤ n) (h : ∀ i, n + 2 ≤ i → c i = 0) :
    ∃ f f1 f2 : ℝ → ℝ, (∀ x, HasDerivAt f (f1 x) x) ∧ (∀ x, HasDerivAt f1 (f2 x) x) ∧ Continuous f2 ∧
      (f (knot a) = c 2 ∧ f1 (knot a) = c 3 ∧ f (knot (a+1)) = c 0 ∧ f1 (knot (a+1)) = c 1) ∧
      ∀ t k, mom (knot a) (knot (a+1)) k (op f f2 t) = mo t a c k := by
  have h0 := (sub_pos.2 hab).ne'
  --> h0 : knot (a + 1) - knot a ≠ 0
  obtain ⟨f2, c2, m2⟩ : ∃ f2, Continuous f2 ∧ ∀ k, mom (knot a) (knot (a+1)) k f2 = opW a c k := by
    refine ⟨ser (knot a) (knot (a+1)) (n+4) (opW a c), by fun_prop, fun k => ?_⟩
    --> k : ℕ  ⊢ mom (knot a) (knot (a + 1)) k (ser (knot a) (knot (a + 1)) (n + 4) (opW a c)) = opW a c k
    rw [mom_ser hab]; split_ifs with hk
    --> hk : k < n + 4  ⊢ opW a c k = opW a c k
    exacts [rfl, (mo_zero hn h 1 a k (by omega)).symm]
  obtain ⟨f1, d1, a1, b1, m⟩ := antider hab c2 (c 3) (c 1) (by simp only [m2, opW, rad, if_true]; /-> ⊢ (knot (a + 1) - knot a) * ((c 1 - c 3) / 2 / ((knot (a + 1) - knot a) / 2)) = c 1 - c 3 -/ field_simp)
  --> f1 : ℝ → ℝ;  d1 : ∀ (x : ℝ), HasDerivAt f1 (f2 x) x;  a1 : f1 (knot a) = c 3
  --> b1 : f1 (knot (a + 1)) = c 1
  --> m : ∀ (k : ℕ), mom (knot a) (knot (a + 1)) k f1 = if k = 0 then (c 1 + c 3) / 2 - (knot (a + 1) - knot a) / 2 * mom (knot a) (knot (a + 1)) 1 f2 else (knot (a + 1) - knot a) / 2 / (2 * ↑k + 1) * (mom (knot a) (knot (a + 1)) (k - 1) f2 - mom (knot a) (knot (a + 1)) (k + 1) f2)
  have m1 (k : ℕ) : mom (knot a) (knot (a+1)) k f1 = intD a c (opW a c) k := by
    simp only [m, m2, intD]; congr 1
    --> ⊢ (c 1 + c 3) / 2 - (knot (a + 1) - knot a) / 2 * opW a c 1 = (c 0 - c 2) / 2 / rad a
    simp only [opW, rad, one_ne_zero, if_true, if_false]; field_simp; /-> ⊢ (c 1 + c 3) * (knot (a + 1) - knot a) - ((c 1 + c 3) * (knot (a + 1) - knot a) - 2 * (c 0 - c 2)) = 2 * (c 0 - c 2) -/ ring
  obtain ⟨f, d0, a0, b0, m'⟩ := antider hab (cont_of_deriv d1) (c 2) (c 0) (by simp only [m1, intD, rad, if_true]; /-> ⊢ (knot (a + 1) - knot a) * ((c 0 - c 2) / 2 / ((knot (a + 1) - knot a) / 2)) = c 0 - c 2 -/ field_simp)
  --> f : ℝ → ℝ;  d0 : ∀ (x : ℝ), HasDerivAt f (f1 x) x;  a0 : f (knot a) = c 2
  --> b0 : f (knot (a + 1)) = c 0
  --> m' : ∀ (k : ℕ), mom (knot a) (knot (a + 1)) k f = if k = 0 then (c 0 + c 2) / 2 - (knot (a + 1) - knot a) / 2 * mom (knot a) (knot (a + 1)) 1 f1 else (knot (a + 1) - knot a) / 2 / (2 * ↑k + 1) * (mom (knot a) (knot (a + 1)) (k - 1) f1 - mom (knot a) (knot (a + 1)) (k + 1) f1)
  have m0 (k : ℕ) : mom (knot a) (knot (a+1)) k f = opU a c k := by simp only [m', m1]; /-> ⊢ (if k = 0 then (c 0 + c 2) / 2 - (knot (a + 1) - knot a) / 2 * intD a c (opW a c) 1 else (knot (a + 1) - knot a) / 2 / (2 * ↑k + 1) * (intD a c (opW a c) (k - 1) - intD a c (opW a c) (k + 1))) = opU a c k -/ rfl
  refine ⟨f, f1, f2, d0, d1, c2, ⟨a0, a1, b0, b1⟩, fun t k => ?_⟩
  --> t : Fin 3;  k : ℕ
  fin_cases t
  --> ⊢ mom (knot a) (knot (a + 1)) k (op f f2 ((fun i => i) ⟨0, ⋯⟩)) = mo ((fun i => i) ⟨0, ⋯⟩) a c k
  · exact m0 k
  --> ⊢ mom (knot a) (knot (a + 1)) k (op f f2 ((fun i => i) ⟨1, ⋯⟩)) = mo ((fun i => i) ⟨1, ⋯⟩) a c k
  · exact m2 k
  --> ⊢ mom (knot a) (knot (a + 1)) k (op f f2 ((fun i => i) ⟨2, ⋯⟩)) = mo ((fun i => i) ⟨2, ⋯⟩) a c k
  have c0 := cont_of_deriv d0
  --> c0 : Continuous f
  show mom _ _ k (fun x => (x^2 + spring) * f x) = mulX a (opU a c) k
  --> ⊢ (mom (knot a) (knot (a + 1)) k fun x => (x ^ 2 + spring) * f x) = mulX a (opU a c) k
  simp only [add_mul, sq, mul_assoc]
  --> ⊢ (mom (knot a) (knot (a + 1)) k fun x => x * (x * f x) + spring * f x) = mulX a (opU a c) k
  rw [mom_add _ (by fun_prop) (by fun_prop), mom_mul, mom_x hab _ (by fun_prop)]
  --> ⊢ ((knot a + knot (a + 1)) / 2 * mom (knot a) (knot (a + 1)) k fun x => x * f x) + (knot (a + 1) - knot a) / 2 / (2 * ↑k + 1) * (((↑k + 1) * mom (knot a) (knot (a + 1)) (k + 1) fun x => x * f x) + ↑k * mom (knot a) (knot (a + 1)) (k - 1) fun x => x * f x) + spring * mom (knot a) (knot (a + 1)) k f = mulX a (opU a c) k
  simp only [mom_x hab _ c0, m0, mulX, band, step, rad, hs]
  rcases k with _ | k
  · simp; ring
  · simp; ring

def halfF (g : ℕ → ℝ → ℝ) (x : ℝ) : ℝ := ∑ a ∈ range na, (Set.Ioc (knot a) (knot (a+1))).indicator (g a) x
def glue (σ : ℝ) (g : ℕ → ℝ → ℝ) (x : ℝ) : ℝ := halfF g x + σ * halfF g (-x)
def Mesh : Prop := knot 0 = 0 ∧ ∀ a < na, knot a < knot (a+1)

variable {g w : ℕ → ℝ → ℝ} {σ : ℝ}

lemma Bdd.add {f g : ℝ → ℝ} (hf : Bdd f) (hg : Bdd g) : Bdd fun x => f x + g x := by
  obtain ⟨C, hC⟩ := hf.2; obtain ⟨C', hC'⟩ := hg.2
  --> C : ℝ;  hC : Small C f;  C' : ℝ;  hC' : Small C' g
  have := (abs_nonneg _).trans (hC 0).1; have := (abs_nonneg _).trans (hC' 0).1
  --> this✝ : 0 ≤ C;  this : 0 ≤ C'
  exact ⟨hf.1.add hg.1, C + C', fun x => ⟨(abs_add_le _ _).trans (add_le_add (hC x).1 (hC' x).1),
    fun h => by simp [(hC x).2 (by linarith), (hC' x).2 (by linarith)]⟩⟩

lemma glue_bdd (hσ : |σ| = 1) (hg : ∀ a < na, Continuous (g a)) : Bdd (glue σ g) := by
  have one (a b : ℝ) (g : ℝ → ℝ) (hg : Continuous g) : Bdd ((Set.Ioc a b).indicator g) := by
    obtain ⟨C, hC⟩ := (isCompact_Icc (a := a) (b := b)).exists_bound_of_continuousOn (f := fun x => |g x| + |x|) (by fun_prop)
    --> C : ℝ;  hC : ∀ x ∈ Set.Icc a b, ‖|g x| + |x|‖ ≤ C
    refine ⟨hg.integrableOn_Ioc.integrable_indicator measurableSet_Ioc, |C| + 1, fun x => ?_⟩
    --> x : ℝ  ⊢ |(Set.Ioc a b).indicator g x| ≤ |C| + 1 ∧ (|C| + 1 ≤ |x| → (Set.Ioc a b).indicator g x = 0)
    by_cases h : x ∈ Set.Ioc a b
    --> h : x ∈ Set.Ioc a b
    · have := ((le_abs_self _).trans (hC x (Set.Ioc_subset_Icc_self h))).trans (le_abs_self C)
      --> this : |g x| + |x| ≤ |C|
      rw [Set.indicator_of_mem h]
      --> ⊢ |g x| ≤ |C| + 1 ∧ (|C| + 1 ≤ |x| → g x = 0)
      exact ⟨by linarith [abs_nonneg x], fun _ => by linarith [abs_nonneg (g x)]⟩
    --> h : x ∉ Set.Ioc a b
    · rw [Set.indicator_of_notMem h, abs_zero]; /-> ⊢ 0 ≤ |C| + 1 ∧ (|C| + 1 ≤ |x| → 0 = 0) -/ exact ⟨by positivity, fun _ => rfl⟩
  have h : Bdd (halfF g) := by
    unfold halfF; rw [← sum_fn]
    --> ⊢ Bdd (∑ c ∈ range na, (Set.Ioc (knot c) (knot (c + 1))).indicator (g c))
    exact sum_induction _ Bdd (fun _ _ => Bdd.add) ⟨integrable_zero _ _ _, 0, by simp [Small]⟩ fun a ha => one _ _ _ (hg a (mem_range.1 ha))
  obtain ⟨C, hC⟩ := h.2
  --> C : ℝ;  hC : Small C (halfF g)
  exact h.add ⟨h.1.comp_neg.const_mul σ, C, fun x => ⟨by simpa [hσ] using (hC (-x)).1, fun hx => by simp [(hC (-x)).2 (by simpa)]⟩⟩

lemma glue_integral (hm : Mesh) (hg : ∀ a < na, Continuous (g a)) (v : ℝ → ℝ) (p q : ℕ → ℝ → ℝ)
    (hp : ∀ a < na, Continuous (p a) ∧ ∀ x ∈ Set.Ioc (knot a) (knot (a+1)), v x = p a x)
    (hq : ∀ a < na, Continuous (q a) ∧ ∀ x ∈ Set.Ioc (knot a) (knot (a+1)), v (-x) = q a x) :
    ∫ x, glue σ g x * v x = ∑ a ∈ range na, J (knot a) (knot (a+1)) fun x => g a x * (p a x + σ * q a x) := by
  have key (v : ℝ → ℝ) (p : ℕ → ℝ → ℝ) (hp : ∀ a < na, Continuous (p a) ∧ ∀ x ∈ Set.Ioc (knot a) (knot (a+1)), v x = p a x) :
      Integrable (fun x => halfF g x * v x) ∧ ∫ x, halfF g x * v x = ∑ a ∈ range na, J (knot a) (knot (a+1)) fun x => g a x * p a x := by
    have e (x : ℝ) : halfF g x * v x = ∑ a ∈ range na, (Set.Ioc (knot a) (knot (a+1))).indicator (fun x => g a x * p a x) x := by
      rw [halfF, sum_mul]
      --> ⊢ ∑ i ∈ range na, (Set.Ioc (knot i) (knot (i + 1))).indicator (g i) x * v x = …
      refine sum_congr rfl fun a ha => ?_
      --> a : ℕ;  ha : a ∈ range na
      --> ⊢ … (g a) x * v x = (Set.Ioc (knot a) (knot (a + 1))).indicator (fun x => g a x * p a x) x
      by_cases h : x ∈ Set.Ioc (knot a) (knot (a+1))
      --> h : x ∈ Set.Ioc (knot a) (knot (a + 1))
      · simp only [Set.indicator_of_mem h, (hp a (mem_range.1 ha)).2 x h]
      --> h : x ∉ Set.Ioc (knot a) (knot (a + 1))
      · simp only [Set.indicator_of_notMem h, zero_mul]
    have i (a : ℕ) (ha : a ∈ range na) : Integrable ((Set.Ioc (knot a) (knot (a+1))).indicator fun x => g a x * p a x) :=
      ((hg a (mem_range.1 ha)).mul (hp a (mem_range.1 ha)).1).integrableOn_Ioc.integrable_indicator measurableSet_Ioc
    simp only [e]
    --> ⊢ Integrable (fun x => ∑ a ∈ range na, (Set.Ioc (knot a) (knot (a + 1))).indicator (fun x => g a x * p a x) x) volume ∧ ∫ (x : ℝ), ∑ a ∈ range na, (Set.Ioc (knot a) (knot (a + 1))).indicator (fun x => g a x * p a x) x = …
    refine ⟨integrable_finsetSum _ i, (integral_finsetSum _ i).trans (sum_congr rfl fun a ha => ?_)⟩
    --> a : ℕ;  ha : a ∈ range na  ⊢ ∫ (a_1 : ℝ), … (fun x => g a x * p a x) a_1 = …
    rw [integral_indicator measurableSet_Ioc, J, intervalIntegral.integral_of_le (hm.2 a (mem_range.1 ha)).le]
  obtain ⟨i1, e1⟩ := key v p hp
  --> i1 : Integrable (fun x => halfF g x * v x) volume
  --> e1 : ∫ (x : ℝ), halfF g x * v x = ∑ a ∈ range na, J (knot a) (knot (a + 1)) fun x => g a x * p a x
  obtain ⟨i2, e2⟩ := key (fun x => v (-x)) q hq
  --> i2 : Integrable (fun x => halfF g x * v (-x)) volume
  --> e2 : ∫ (x : ℝ), halfF g x * v (-x) = ∑ a ∈ range na, J (knot a) (knot (a + 1)) fun x => g a x * q a x
  replace i2 := i2.comp_neg
  --> i2 : Integrable (fun t => halfF g (-t) * v (- -t)) volume
  rw [← integral_neg_eq_self] at e2
  --> e2 : ∫ (x : ℝ), halfF g (-x) * v (- -x) = ∑ a ∈ range na, J (knot a) (knot (a + 1)) fun x => g a x * q a x
  simp only [neg_neg] at i2 e2
  --> i2 : Integrable (fun t => halfF g (-t) * v t) volume
  --> e2 : ∫ (x : ℝ), halfF g (-x) * v x = ∑ a ∈ range na, J (knot a) (knot (a + 1)) fun x => g a x * q a x
  simp only [glue, add_mul, mul_assoc]
  --> ⊢ ∫ (x : ℝ), halfF g x * v x + σ * (halfF g (-x) * v x) = …
  rw [integral_add i1 (i2.const_mul σ), integral_const_mul, e1, e2, mul_sum, ← sum_add_distrib]
  --> ⊢ ∑ x ∈ range na, ((J (knot x) (knot (x + 1)) fun x_1 => g x x_1 * p x x_1) + σ * J (knot x) (knot (x + 1)) fun x_1 => g x x_1 * q x x_1) = …
  refine sum_congr rfl fun a ha => ?_
  --> a : ℕ;  ha : a ∈ range na
  --> ⊢ ((J (knot a) (knot (a + 1)) fun x => g a x * p a x) + σ * J (knot a) (knot (a + 1)) fun x => g a x * q a x) = …
  have := hg a (mem_range.1 ha); have := (hp a (mem_range.1 ha)).1; have := (hq a (mem_range.1 ha)).1
  --> this✝¹ : Continuous (g a);  this✝ : Continuous (p a);  this : Continuous (q a)
  rw [← J_mul, ← J_add (by fun_prop) (by fun_prop)]
  --> ⊢ (J (knot a) (knot (a + 1)) fun x => g a x * p a x + σ * (g a x * q a x)) = …
  exact J_congr fun x => by ring

lemma glue_gram (hm : Mesh) (hσ : |σ| = 1) (hg : ∀ a < na, Continuous (g a)) (hw : ∀ a < na, Continuous (w a)) :
    ∫ x, glue σ g x * glue σ w x = 2 * ∑ a ∈ range na, J (knot a) (knot (a+1)) fun x => g a x * w a x := by
  have mono (a b : ℕ) (hab : a ≤ b) (hb : b ≤ na) : knot a ≤ knot b := by
    induction b, hab using Nat.le_induction with
    --> hb : a ≤ na  ⊢ knot a ≤ knot a
    | base => rfl
    --> ih : b ≤ na → knot a ≤ knot b;  hb : b + 1 ≤ na  ⊢ knot a ≤ knot (b + 1)
    | succ b _ ih => exact (ih (by omega)).trans (hm.2 b hb).le
  have e (a : ℕ) (ha : a < na) (x : ℝ) (hx : x ∈ Set.Ioc (knot a) (knot (a+1))) : halfF w x = w a x ∧ halfF w (-x) = 0 := by
    refine ⟨(sum_eq_single_of_mem a (mem_range.2 ha) fun b hb hne => Set.indicator_of_notMem (fun h => ?_) _).trans (Set.indicator_of_mem hx _),
      sum_eq_zero fun b hb => Set.indicator_of_notMem (fun h => ?_) _⟩ <;> rw [mem_range] at hb
    --> b : ℕ;  hb : b < na;  hne : b ≠ a;  h : x ∈ Set.Ioc (knot b) (knot (b + 1))  ⊢ False
    · rcases lt_or_gt_of_ne hne with l | l
      --> l : b < a
      · linarith [mono (b+1) a l ha.le, h.2, hx.1]
      --> l : a < b
      · linarith [mono (a+1) b l hb.le, h.1, hx.2]
    --> b : ℕ;  hb : b < na;  h : -x ∈ Set.Ioc (knot b) (knot (b + 1))  ⊢ False
    · linarith [mono 0 a (by omega) ha.le, mono 0 b (by omega) hb.le, hm.1, h.1, hx.1]
  rw [glue_integral hm hg (glue σ w) w (fun a x => σ * w a x) (fun a ha => ⟨hw a ha, fun x hx => by simp [glue, e a ha x hx]⟩)
    (fun a ha => ⟨continuous_const.mul (hw a ha), fun x hx => by simp [glue, e a ha x hx]⟩), mul_sum]
  --> ⊢ (∑ a ∈ range na, J (knot a) (knot (a + 1)) fun x => g a x * (w a x + σ * (σ * w a x))) = ∑ i ∈ range na, 2 * J (knot i) (knot (i + 1)) fun x => g i x * w i x
  have : σ * σ = 1 := by rw [← abs_mul_abs_self, hσ, one_mul]
  exact sum_congr rfl fun a _ => by rw [← J_mul]; /-> a : ℕ;  x✝ : a ∈ range na  ⊢ (J (knot a) (knot (a + 1)) …) = J (knot a) (knot (a + 1)) fun x => 2 * (g a x * w a x) -/ exact J_congr fun x => by linear_combination g a x * w a x * this

def loc1 (u : ℕ → ℕ → ℝ) (a i : ℕ) : ℝ := u (if i < 2 then a + 1 else a) (if i < 2 then i else i - 2)

/-- Finitely many unknowns, with the boundary condition of parity `σ` at the origin. -/
def Admissible (σ : ℝ) (n : ℕ) (u : ℕ → ℕ → ℝ) : Prop :=
  (∀ a i, na ≤ a ∨ n ≤ i → u a i = 0) ∧ (σ = 1 ∧ u 0 1 = 0 ∨ σ = -1 ∧ u 0 0 = 0)

lemma realize {ι : Type} (hs : spr = spring) (hm : Mesh) {n : ℕ} (hn : 2 ≤ n) (u : ι → ℕ → ℕ → ℝ) (hu : ∀ r, Admissible σ n (u r)) :
    ∃ f f2 : ι → ℝ → ℝ, (∀ r, Good σ (f r) (f2 r)) ∧ ∀ r t r' t', ∫ x, op (f r) (f2 r) t x * op (f r') (f2 r') t' x =
      2 * ∑ a ∈ range na, ∑ k ∈ range (n+4), mass a k * (mo t a (loc1 (u r) a) k * mo t' a (loc1 (u r') a) k) := by
  have hz (r : ι) (a i : ℕ) (hi : n + 2 ≤ i) : loc1 (u r) a i = 0 := (hu r).1 _ _ (.inr (by split_ifs <;> omega))
  have hσ (r : ι) : |σ| = 1 := by rcases (hu r).2 with h | h <;> simp [h.1]
  choose! f f1 f2 d0 d1 c2 ends hmo using fun r a (ha : a < na) => cell_fun hs (hm.2 a ha) hn (hz r a)
  --> f f1 f2 : ι → ℕ → ℝ → ℝ;  d0 : ∀ (r : ι), ∀ a < na, ∀ (x : ℝ), HasDerivAt (f r a) (f1 r a x) x
  --> d1 : ∀ (r : ι), ∀ a < na, ∀ (x : ℝ), HasDerivAt (f1 r a) (f2 r a x) x
  --> c2 : ∀ (r : ι), ∀ a < na, Continuous (f2 r a)
  --> ends : ∀ (r : ι), ∀ a < na, f r a (knot a) = loc1 (u r) a 2 ∧ f1 r a (knot a) = loc1 (u r) a 3 ∧ f r a (knot (a + 1)) = loc1 (u r) a 0 ∧ f1 r a (knot (a + 1)) = loc1 (u r) a 1
  --> hmo : ∀ (r : ι), ∀ a < na, ∀ (t : Fin 3) (k : ℕ), mom (knot a) (knot (a + 1)) k (op (f r a) (f2 r a) t) = mo t a (loc1 (u r) a) k
  have hc (r : ι) (t : Fin 3) (a : ℕ) (ha : a < na) : Continuous (op (f r a) (f2 r a) t) := by
    have c0 := cont_of_deriv (d0 r a ha)
    --> c0 : Continuous (f r a)
    fin_cases t
    --> ⊢ Continuous (op (f r a) (f2 r a) ((fun i => i) ⟨0, ⋯⟩))
    exacts [c0, c2 r a ha, Continuous.mul (f := fun x => x^2 + spring) (by fun_prop) c0]
  refine ⟨fun r => glue σ (f r), fun r => glue σ (f2 r), fun r => ⟨glue_bdd (hσ r) (hc r 0), glue_bdd (hσ r) (c2 r), ?_, fun x => ?_⟩, fun r t r' t' => ?_⟩
  --> r : ι  ⊢ Weak ((fun r => glue σ (f r)) r) ((fun r => glue σ (f2 r)) r)
  · intro v v1 v2 e0 e1 k2
    --> v v1 v2 : ℝ → ℝ;  e0 : ∀ (x : ℝ), HasDerivAt v (v1 x) x;  e1 : ∀ (x : ℝ), HasDerivAt v1 (v2 x) x
    --> k2 : Continuous v2
    --> ⊢ ∫ (x : ℝ), (fun r => glue σ (f r)) r x * v2 x = ∫ (x : ℝ), (fun r => glue σ (f2 r)) r x * v x
    have k0 := cont_of_deriv e0
    --> k0 : Continuous v
    rw [glue_integral (g := f r) hm (hc r 0) v2 (fun _ => v2) (fun _ x => v2 (-x)) (fun _ _ => ⟨k2, fun _ _ => rfl⟩) (fun _ _ => ⟨by fun_prop, fun _ _ => rfl⟩),
      glue_integral hm (c2 r) v (fun _ => v) (fun _ x => v (-x)) (fun _ _ => ⟨k0, fun _ _ => rfl⟩) (fun _ _ => ⟨by fun_prop, fun _ _ => rfl⟩),
      ← sub_eq_zero, ← sum_sub_distrib]
    --> ⊢ ∑ x ∈ range na, ((J (knot x) (knot (x + 1)) fun x_1 => f r x x_1 * (v2 x_1 + σ * v2 (-x_1))) - J (knot x) (knot (x + 1)) fun x_1 => f2 r x x_1 * (v x_1 + σ * v (-x_1))) = 0
    let B (a : ℕ) := u r a 0 * (v1 (knot a) - σ * v1 (-knot a)) - u r a 1 * (v (knot a) + σ * v (-knot a))
    refine (sum_congr rfl fun a ha => ?_).trans ((sum_range_sub B na).trans ?_)
    --> a : ℕ;  ha : a ∈ range na
    --> ⊢ ((J (knot a) (knot (a + 1)) fun x => f r a x * (v2 x + σ * v2 (-x))) - J (knot a) (knot (a + 1)) fun x => f2 r a x * (v x + σ * v (-x))) = B (a + 1) - B a
    · rw [mem_range] at ha
      --> ha : a < na
      have := cont_of_deriv (d0 r a ha); have := c2 r a ha
      --> this✝ : Continuous (f r a);  this : Continuous (f2 r a)
      have n0 (x : ℝ) : HasDerivAt (fun x => v (-x)) (v1 (-x) * -1) x := (e0 (-x)).comp x (hasDerivAt_neg x)
      have n1 (x : ℝ) : HasDerivAt (fun x => v1 (-x)) (v2 (-x) * -1) x := (e1 (-x)).comp x (hasDerivAt_neg x)
      rw [← J_sub (by fun_prop) (by fun_prop), J_deriv (fun x => (((d0 r a ha x).fun_mul ((e1 x).fun_sub ((n1 x).const_mul σ))).fun_sub
        ((d1 r a ha x).fun_mul ((e0 x).fun_add ((n0 x).const_mul σ)))).congr_deriv (by ring)) (by fun_prop)]
      --> ⊢ f r a (knot (a + 1)) * (v1 (knot (a + 1)) - σ * v1 (-knot (a + 1))) - f1 r a (knot (a + 1)) * (v (knot (a + 1)) + σ * v (-knot (a + 1))) - (f r a (knot a) * (v1 (knot a) - σ * v1 (-knot a)) - f1 r a (knot a) * (v (knot a) + σ * v (-knot a))) = B (a + 1) - B a
      simp [B, ends r a ha, loc1]
    --> ⊢ B na - B 0 = 0
    · rcases (hu r).2 with h | h <;> simp [B, (hu r).1 na _ (.inl le_rfl), hm.1, h]
  --> r : ι;  x : ℝ  ⊢ (fun r => glue σ (f r)) r (-x) = σ * (fun r => glue σ (f r)) r x
  · rcases (hu r).2 with h | h <;> simp only [glue, neg_neg, h.1] <;> ring
  --> r : ι;  t : Fin 3;  r' : ι;  t' : Fin 3
  --> ⊢ ∫ (x : ℝ), op ((fun r => glue σ (f r)) r) ((fun r => glue σ (f2 r)) r) t x * op ((fun r => glue σ (f r)) r') ((fun r => glue σ (f2 r)) r') t' x = …
  have e (r : ι) (t : Fin 3) : op (glue σ (f r)) (glue σ (f2 r)) t = glue σ fun a => op (f r a) (f2 r a) t := by
    fin_cases t
    --> ⊢ op (glue σ (f r)) (glue σ (f2 r)) ((fun i => i) ⟨0, ⋯⟩) = glue σ fun a => op (f r a) (f2 r a) ((fun i => i) ⟨0, ⋯⟩)
    · rfl
    --> ⊢ op (glue σ (f r)) (glue σ (f2 r)) ((fun i => i) ⟨1, ⋯⟩) = glue σ fun a => op (f r a) (f2 r a) ((fun i => i) ⟨1, ⋯⟩)
    · rfl
    --> ⊢ op (glue σ (f r)) (glue σ (f2 r)) ((fun i => i) ⟨2, ⋯⟩) = glue σ fun a => op (f r a) (f2 r a) ((fun i => i) ⟨2, ⋯⟩)
    funext x
    --> x : ℝ  ⊢ op (glue σ (f r)) (glue σ (f2 r)) ((fun i => i) ⟨2, ⋯⟩) x = glue σ (fun a => …) x
    show (x^2 + spring) * glue σ (f r) x = glue σ (fun a x => (x^2 + spring) * f r a x) x
    simp only [glue, halfF, Set.indicator_mul_right _ (fun x => x^2 + spring), ← mul_sum]; /-> ⊢ (x ^ 2 + spring) * (∑ a ∈ range na, (Set.Ioc (knot a) (knot (a + 1))).indicator (f r a) x + σ * ∑ a ∈ range na, (Set.Ioc (knot a) (knot (a + 1))).indicator (f r a) (-x)) = (x ^ 2 + spring) * ∑ i ∈ range na, (Set.Ioc (knot i) (knot (i + 1))).indicator (f r i) x + σ * (((-x) ^ 2 + spring) * ∑ i ∈ range na, (Set.Ioc (knot i) (knot (i + 1))).indicator (f r i) (-x)) -/ ring
  rw [e, e, glue_gram hm (hσ r) (hc r t) (hc r' t')]
  --> ⊢ (2 * ∑ a ∈ range na, J (knot a) (knot (a + 1)) fun x => op (f r a) (f2 r a) t x * op (f r' a) (f2 r' a) t' x) = …
  congr 1
  --> ⊢ (∑ a ∈ range na, …) = …
  refine sum_congr rfl fun a ha => ?_
  --> a : ℕ;  ha : a ∈ range na  ⊢ (J (knot a) (knot (a + 1)) …) = …
  rw [mem_range] at ha
  --> ha : a < na
  rw [parseval (hm.2 a ha) (hc r t a ha) (hc r' t' a ha) (n+4) (fun k hk => (hmo r a ha t k).trans (mo_zero hn (hz r a) t a k hk))
    (fun k hk => (hmo r' a ha t' k).trans (mo_zero hn (hz r' a) t' a k hk))]
  --> ⊢ ∑ k ∈ range (n + 4), wt (knot a) (knot (a + 1)) k * (mom (knot a) (knot (a + 1)) k (op (f r a) (f2 r a) t) * mom (knot a) (knot (a + 1)) k (op (f r' a) (f2 r' a) t')) = …
  simp only [hmo _ a ha]; /-> ⊢ ∑ x ∈ range (n + 4), wt (knot a) (knot (a + 1)) x * (mo t a (loc1 (u r) a) x * mo t' a (loc1 (u r') a) x) = … -/ rfl

end YM
end

/-! ## Piecewise polynomials in the plane: a central square and two valleys -/
noncomputable section
namespace YM
open Finset
open Numerics (knot na mass spr)

def loc2 (C : ℕ → ℕ → ℕ → ℕ → ℝ) (a b i j : ℕ) : ℝ :=
  C (if i < 2 then a + 1 else a) (if i < 2 then i else i - 2) (if j < 2 then b + 1 else b) (if j < 2 then j else j - 2)
def M2 (c : ℕ → ℕ → ℝ) (t t' : Fin 3) (a b i j : ℕ) : ℝ := mo t a (fun i' => mo t' b (c i') j) i
def comb (c : ℕ → ℕ → ℝ) (α : Fin 4 → ℝ) (a b i j : ℕ) : ℝ := ∑ p, α p * M2 c (ox p) (oy p) a b i j
def ip2 (a b n : ℕ) (F G : ℕ → ℕ → ℝ) : ℝ :=
  ∑ i ∈ range (n+4), mass a i * ∑ j ∈ range (n+4), mass b j * (F i j * G i j)
def cellIP (c : ℕ → ℕ → ℝ) (α β : Fin 4 → ℝ) (n a b : ℕ) : ℝ := ip2 a b n (comb c α a b) (comb c β a b)
def allIP (C : ℕ → ℕ → ℕ → ℕ → ℝ) (n : ℕ) (α β : Fin 4 → ℝ) : ℝ := ∑ a ∈ range na, ∑ b ∈ range na, cellIP (loc2 C a b) α β n a b

variable {C : ℕ → ℕ → ℕ → ℕ → ℝ} {c : ℕ → ℕ → ℝ}

lemma M2_tensor {ι : Type} (S : Finset ι) (w : ι → ℝ) (u v : ι → ℕ → ℝ) (h : ∀ i j, c i j = ∑ r ∈ S, w r * u r i * v r j)
    (t t' : Fin 3) (a b i j : ℕ) : M2 c t t' a b i j = ∑ r ∈ S, w r * (mo t a (u r) i * mo t' b (v r) j) := by
  have e (i : ℕ) : c i = fun j => ∑ r ∈ S, w r * u r i * v r j := funext (h i)
  simp only [M2, e, mo_sum]
  --> ⊢ mo t a (fun i' => ∑ r ∈ S, w r * u r i' * mo t' b (v r) j) i = …
  simp only [mul_right_comm (w _) (u _ _), mo_sum]
  --> ⊢ ∑ r ∈ S, w r * mo t' b (v r) j * mo t a (u r) i = ∑ r ∈ S, w r * (mo t a (u r) i * mo t' b (v r) j)
  exact sum_congr rfl fun _ _ => by ring

def unit (σ : ℝ) (r : ℕ × ℕ) (a i : ℕ) : ℝ := if (a, i) = r ∧ ¬(a = 0 ∧ i = if σ = 1 then 1 else 0) then 1 else 0

lemma Admissible.expand {σ : ℝ} {n : ℕ} {u : ℕ → ℕ → ℝ} (h : Admissible σ n u) (a i : ℕ) :
    u a i = ∑ r : ↥(range na ×ˢ range n), u r.1.1 r.1.2 * unit σ r a i := by
  rw [sum_coe_sort (range na ×ˢ range n) fun r => u r.1 r.2 * unit σ r a i]
  --> ⊢ u a i = ∑ i_1 ∈ range na ×ˢ range n, u i_1.1 i_1.2 * unit σ i_1 a i
  simp only [unit, ite_and (_ = (_ : ℕ × ℕ)), mul_ite, mul_zero, mul_one, sum_ite_eq, mem_product, mem_range]
  --> ⊢ u a i = if a < na ∧ i < n then if ¬(a = 0 ∧ i = if σ = 1 then 1 else 0) then u a i else 0 else 0
  by_cases h1 : a < na ∧ i < n
  --> h1 : a < na ∧ i < n
  · rw [if_pos h1, eq_comm, ite_eq_left_iff, not_not]
    --> ⊢ (a = 0 ∧ i = if σ = 1 then 1 else 0) → 0 = u a i
    rintro ⟨rfl, rfl⟩
    --> h1 : 0 < na ∧ (if σ = 1 then 1 else 0) < n  ⊢ 0 = u 0 (if σ = 1 then 1 else 0)
    rcases h.2 with ⟨rfl, h0⟩ | ⟨rfl, h0⟩ <;> norm_num [h0]
  --> h1 : ¬(a < na ∧ i < n)
  · rw [if_neg h1, h.1 a i (by omega)]

lemma tri_of_cells (hs : spr = spring) (hm : Mesh) {σ τ e κ γ s : ℝ} {P : Prop} {n : ℕ} (hn : 2 ≤ n)
    (h1 : ∀ b j, Admissible σ n fun a i => C a i b j) (h2 : ∀ a i, Admissible τ n (C a i))
    (hP : P → σ = τ ∧ ∀ a i b j, C b j a i = s * C a i b j)
    (h : allIP C n (cR e) (cR e) + γ * |allIP C n (cR e) cF| < κ * allIP C n cF cF) : Tri Ham (Sector σ τ ⊓ Mirror P s) e κ γ := by
  choose! f f2 hf ef using fun (σ : ℝ) (hσ : σ = 1 ∨ σ = -1) => realize (σ := σ) hs hm hn (fun r : ↥(range na ×ˢ range n) => unit σ r) fun r =>
    ⟨fun a i h => if_neg fun h' => by have := r.2; rw [← h'.1] at this; simp at this; omega, by rcases hσ with rfl | rfl <;> norm_num [unit]⟩
  --> f f2 : ℝ → ↥(range na ×ˢ range n) → ℝ → ℝ
  --> hf : ∀ (σ : ℝ), σ = 1 ∨ σ = -1 → ∀ (r : ↥(range na ×ˢ range n)), Good σ (f σ r) (f2 σ r)
  --> ef : ∀ (σ : ℝ), σ = 1 ∨ σ = -1 → ∀ (r : ↥(range na ×ˢ range n)) (t : Fin 3) (r' : ↥(range na ×ˢ range n)) (t' : Fin 3), ∫ (x : ℝ), op (f σ r) (f2 σ r) t x * op (f σ r') (f2 σ r') t' x = 2 * ∑ a ∈ range na, ∑ k ∈ range (n + 4), mass a k * (mo t a (loc1 (unit σ ↑r) a) k * mo t' a (loc1 (unit σ ↑r') a) k)
  have hσ := (h1 0 0).2.imp And.left And.left
  --> hσ : σ = 1 ∨ σ = -1
  have hτ := (h2 0 0).2.imp And.left And.left
  --> hτ : τ = 1 ∨ τ = -1
  let w (r : ↥(range na ×ˢ range n) × ↥(range na ×ˢ range n)) := C r.1.1.1 r.1.1.2 r.2.1.1 r.2.1.2
  have hC (a i b j : ℕ) : C a i b j = ∑ r, w r * unit σ r.1 a i * unit τ r.2 b j := by
    rw [(h1 b j).expand a i, Fintype.sum_prod_type]
    --> ⊢ ∑ r, C (↑r).1 (↑r).2 b j * unit σ (↑r) a i = ∑ x, ∑ y, w (x, y) * unit σ (↑(x, y).1) a i * unit τ (↑(x, y).2) b j
    refine sum_congr rfl fun r _ => ?_
    --> r : ↥(range na ×ˢ range n);  x✝ : r ∈ univ
    --> ⊢ C (↑r).1 (↑r).2 b j * unit σ (↑r) a i = ∑ y, w (r, y) * unit σ (↑(r, y).1) a i * unit τ (↑(r, y).2) b j
    rw [(h2 _ _).expand b j, sum_mul]; /-> ⊢ ∑ i_1, C (↑r).1 (↑r).2 (↑i_1).1 (↑i_1).2 * unit τ (↑i_1) b j * unit σ (↑r) a i = … -/ exact sum_congr rfl fun _ _ => mul_right_comm _ _ _
  refine tri_of_products (fun r => hf σ hσ (Prod.fst r)) (fun r => hf τ hτ (Prod.snd r)) w (Equiv.prodComm _ _)
    (fun p r => ⟨by rw [(hP p).1]; rfl, by rw [(hP p).1]; rfl, (hP p).2 _ _ _ _⟩)
    (fun α β => 4 * allIP C n α β) (fun α β => ?_) (by simp only [abs_mul, Nat.abs_ofNat]; /-> ⊢ 4 * allIP C n (cR e) (cR e) + γ * (4 * |allIP C n (cR e) cF|) < κ * (4 * allIP C n cF cF) -/ linarith)
  --> α β : Fin 4 → ℝ
  --> ⊢ bil w (fun r => op (f σ r.1) (f2 σ r.1)) (fun r => op (f τ r.2) (f2 τ r.2)) α β = 4 * allIP C n α β
  have key {K : Type} [Fintype K] (α β : K → ℝ) (U V : K → ℕ → ℕ → ℝ) :
      ∑ p, ∑ q, α p * β q * ((2 * ∑ a ∈ range na, ∑ i ∈ range (n+4), mass a i * (U p a i * U q a i)) *
        (2 * ∑ b ∈ range na, ∑ j ∈ range (n+4), mass b j * (V p b j * V q b j))) =
      4 * ∑ a ∈ range na, ∑ b ∈ range na, ip2 a b n (fun i j => ∑ p, α p * (U p a i * V p b j)) fun i j => ∑ p, β p * (U p a i * V p b j) := by
    simp only [ip2, mul_mul_mul_comm (2:ℝ) _ 2 _, sum_mul_sum]
    --> ⊢ ∑ x, ∑ x_1, α x * β x_1 * (2 * 2 * ∑ x_2 ∈ range na, ∑ x_3 ∈ range na, ∑ i ∈ range (n + 4), ∑ j ∈ range (n + 4), mass x_2 i * (U x x_2 i * U x_1 x_2 i) * (mass x_3 j * (V x x_3 j * V x_1 x_3 j))) = 4 * ∑ x ∈ range na, ∑ b ∈ range na, ∑ x_1 ∈ range (n + 4), mass x x_1 * ∑ x_2 ∈ range (n + 4), mass b x_2 * ∑ i, ∑ j, α i * (U i x x_1 * V i b x_2) * (β j * (U j x x_1 * V j b x_2))
    simp only [mul_sum, sum_comm (s := range _) (t := (univ : Finset K))]
    --> ⊢ ∑ x, ∑ x_1, ∑ x_2 ∈ range na, ∑ x_3 ∈ range na, ∑ x_4 ∈ range (n + 4), ∑ i ∈ range (n + 4), α x * β x_1 * (2 * 2 * (mass x_2 x_4 * (U x x_2 x_4 * U x_1 x_2 x_4) * (mass x_3 i * (V x x_3 i * V x_1 x_3 i)))) = ∑ x, ∑ x_1, ∑ x_2 ∈ range na, ∑ x_3 ∈ range na, ∑ x_4 ∈ range (n + 4), ∑ i ∈ range (n + 4), 4 * (mass x_2 x_4 * (mass x_3 i * (α x * (U x x_2 x_4 * V x x_3 i) * (β x_1 * (U x_1 x_2 x_4 * V x_1 x_3 i)))))
    iterate 6 refine sum_congr rfl fun _ _ => ?_
    --> x✝¹¹ : K;  x✝¹⁰ : x✝¹¹ ∈ univ;  x✝⁹ : K;  x✝⁸ : x✝⁹ ∈ univ;  x✝⁶ : x✝⁷ ∈ range na
    --> x✝⁴ : x✝⁵ ∈ range na;  x✝² : x✝³ ∈ range (n + 4);  x✝ : x✝¹ ∈ range (n + 4)
    --> ⊢ α x✝¹¹ * β x✝⁹ * (2 * 2 * (mass x✝⁷ x✝³ * (U x✝¹¹ x✝⁷ x✝³ * U x✝⁹ x✝⁷ x✝³) * (mass x✝⁵ x✝¹ * (V x✝¹¹ x✝⁵ x✝¹ * V x✝⁹ x✝⁵ x✝¹)))) = 4 * (mass x✝⁷ x✝³ * (mass x✝⁵ x✝¹ * (α x✝¹¹ * (U x✝¹¹ x✝⁷ x✝³ * V x✝¹¹ x✝⁵ x✝¹) * (β x✝⁹ * (U x✝⁹ x✝⁷ x✝³ * V x✝⁹ x✝⁵ x✝¹)))))
    ring
  simp only [bil, ef σ hσ, ef τ hτ]
  --> ⊢ ∑ x, ∑ x_1, α x.1 * w x.2 * (β x_1.1 * w x_1.2) * ((2 * ∑ a ∈ range na, ∑ k ∈ range (n + 4), mass a k * (mo (ox x.1) a (loc1 (unit σ ↑x.2.1) a) k * mo (ox x_1.1) a (loc1 (unit σ ↑x_1.2.1) a) k)) * (2 * ∑ a ∈ range na, ∑ k ∈ range (n + 4), mass a k * (mo (oy x.1) a (loc1 (unit τ ↑x.2.2) a) k * mo (oy x_1.1) a (loc1 (unit τ ↑x_1.2.2) a) k))) = 4 * allIP C n α β
  rw [key (fun p : Fin 4 × _ => α p.1 * w p.2) (fun p => β p.1 * w p.2) (fun p a i => mo (ox p.1) a (loc1 (unit σ p.2.1) a) i)
    fun p a i => mo (oy p.1) a (loc1 (unit τ p.2.2) a) i]
  --> ⊢ (4 * ∑ a ∈ range na, ∑ b ∈ range na, ip2 a b n (fun i j => ∑ p, α p.1 * w p.2 * (mo (ox p.1) a (loc1 (unit σ ↑p.2.1) a) i * mo (oy p.1) b (loc1 (unit τ ↑p.2.2) b) j)) fun i j => ∑ p, β p.1 * w p.2 * (mo (ox p.1) a (loc1 (unit σ ↑p.2.1) a) i * mo (oy p.1) b (loc1 (unit τ ↑p.2.2) b) j)) = 4 * allIP C n α β
  have e (a b : ℕ) := M2_tensor (c := loc2 C a b) univ w (fun r => loc1 (unit σ r.1) a) (fun r => loc1 (unit τ r.2) b) fun i j => hC _ _ _ _
  --> h : allIP C n (cR e✝) (cR e✝) + γ * |allIP C n (cR e✝) cF| < κ * allIP C n cF cF
  --> e : ∀ (a b : ℕ) (t t' : Fin 3) (a_1 b_1 i j : ℕ), M2 (loc2 C a b) t t' a_1 b_1 i j = ∑ r, w r * (mo t a_1 (loc1 (unit σ ↑r.1) a) i * mo t' b_1 (loc1 (unit τ ↑r.2) b) j)
  unfold allIP cellIP comb
  --> ⊢ … = 4 * ∑ a ∈ range na, ∑ b ∈ range na, ip2 a b n (fun i j => ∑ p, α p * M2 (loc2 C a b) (ox p) (oy p) a b i j) fun i j => ∑ p, β p * M2 (loc2 C a b) (ox p) (oy p) a b i j
  simp only [e, Fintype.sum_prod_type, mul_assoc, ← mul_sum]

lemma cellIP_transpose {s : ℝ} {N : ℕ} (h : ∀ i j, N ≤ i → c i j = 0) (hs : s * s = 1) {α β : Fin 4 → ℝ} (hα : α 1 = α 2) (hβ : β 1 = β 2)
    (n a b : ℕ) : cellIP (fun i j => s * c j i) α β n a b = cellIP c α β n b a := by
  have hC (i j : ℕ) : c i j = ∑ r ∈ range N, 1 * (if i = r then 1 else 0) * c r j := by
    by_cases hi : i < N
    --> hi : i < N
    · simp [hi]
    --> hi : ¬i < N
    · simp [h i j (by omega)]
  have e (t t' : Fin 3) (i j : ℕ) : M2 (fun i j => s * c j i) t t' a b i j = s * M2 c t' t b a j i := by
    rw [M2_tensor (range N) (fun _ => s) c (fun r i => if i = r then 1 else 0) fun i j => by
      --> ⊢ s * c j i = ∑ r ∈ range N, s * c r i * if j = r then 1 else 0
      rw [hC j i, mul_sum]; exact sum_congr rfl fun _ _ => by ring, M2_tensor _ _ _ _ hC, mul_sum]
    --> ⊢ ∑ r ∈ range N, s * (mo t a (c r) i * mo t' b (fun i => if i = r then 1 else 0) j) = ∑ i_1 ∈ range N, s * (1 * (mo t' b (fun i => if i = i_1 then 1 else 0) j * mo t a (c i_1) i))
    exact sum_congr rfl fun _ _ => by ring
  have e2 (α : Fin 4 → ℝ) (hα : α 1 = α 2) (i j : ℕ) : comb (fun i j => s * c j i) α a b i j = s * comb c α b a j i := by
    simp [comb, Fin.sum_univ_four, e, ox, oy, hα]; /-> ⊢ α 0 * (s * M2 c 2 2 b a j i) + α 2 * (s * M2 c 0 1 b a j i) + α 2 * (s * M2 c 1 0 b a j i) + α 3 * (s * M2 c 0 0 b a j i) = s * (α 0 * M2 c 2 2 b a j i + α 2 * M2 c 1 0 b a j i + α 2 * M2 c 0 1 b a j i + α 3 * M2 c 0 0 b a j i) -/ ring
  simp only [cellIP, ip2, e2 α hα, e2 β hβ, mul_mul_mul_comm s _ s _, hs, mul_sum]
  --> ⊢ ∑ x ∈ range (n + 4), ∑ i ∈ range (n + 4), mass a x * (mass b i * (1 * (comb c α b a i x * comb c β b a i x))) = ∑ x ∈ range (n + 4), ∑ i ∈ range (n + 4), mass b x * (mass a i * (comb c α b a x i * comb c β b a x i))
  rw [sum_comm]
  --> ⊢ ∑ y ∈ range (n + 4), ∑ x ∈ range (n + 4), mass a x * (mass b y * (1 * (comb c α b a y x * comb c β b a y x))) = …
  exact sum_congr rfl fun _ _ => sum_congr rfl fun _ _ => by ring

lemma cellIP_size {m n : ℕ} (hm : 2 ≤ m) (hn : m ≤ n) (h : ∀ i j, m + 2 ≤ i ∨ m + 2 ≤ j → c i j = 0) (α β : Fin 4 → ℝ) (a b : ℕ) :
    cellIP c α β n a b = cellIP c α β m a b := by
  have e1 (t t' : Fin 3) (i j : ℕ) (hi : m + 4 ≤ i) : M2 c t t' a b i j = 0 :=
    mo_zero hm (fun i hi => by rw [show c i = _ from funext fun j => h i j (.inl hi), mo_null]) _ _ _ hi
  have e2 (t t' : Fin 3) (i j : ℕ) (hj : m + 4 ≤ j) : M2 c t t' a b i j = 0 := by
    have (i : ℕ) := mo_zero hm (fun j hj => h i j (.inr hj)) t' b j hj
    --> this : ∀ (i : ℕ), mo t' b (c i) j = 0
    simp only [M2, this, mo_null]
  refine ((sum_subset (range_mono (show m + 4 ≤ n + 4 by omega)) fun i _ hi => ?_).trans (sum_congr rfl fun i _ => congrArg _
    (sum_subset (range_mono (by omega)) fun j _ hj => ?_))).symm
  --> i : ℕ;  x✝ : i ∈ range (n + 4);  hi : i ∉ range (m + 4)
  --> ⊢ mass a i * ∑ x ∈ range (m + 4), mass b x * (comb c α a b i x * comb c β a b i x) = 0
  · simp [comb, e1 _ _ i _ (by simpa using hi)]
  --> i : ℕ;  x✝¹ : i ∈ range (n + 4);  j : ℕ;  x✝ : j ∈ range (n + 4);  hj : j ∉ range (m + 4)
  --> ⊢ mass b j * (comb c α a b i j * comb c β a b i j) = 0
  · simp [comb, e2 _ _ _ j (by simpa using hj)]

/-- The unknowns of a valley's cells agree where they meet, and vanish at the valley's side. -/
structure Valley (p n : ℕ) (X : ℕ → ℕ → ℕ → ℝ) : Prop where
  meet : ∀ a i j, i < 2 → X a i j = X (a+1) (i+2) j
  zero : ∀ a i j, j < 2 ∨ j + p = 3 ∨ n + 2 ≤ i ∨ n + 2 ≤ j ∨ na ≤ a → X a i j = 0

lemma tri_of_parts (hs : spr = spring) (hm : Mesh) (h1 : 1 ≤ na) {σ τ e κ γ s : ℝ} {n px py : ℕ} (hn : 2 ≤ n) (s1 : s * s = 1)
    (hσ : σ = 1 ∧ px = 0 ∨ σ = -1 ∧ px = 1) (hτ : τ = 1 ∧ py = 0 ∨ τ = -1 ∧ py = 1)
    {X Y : ℕ → ℕ → ℕ → ℝ} (hX : Valley py n X) (hY : Valley px n Y)
    (cx : ∀ i j, i < 2 → c i j = X 1 (i+2) j) (cy : ∀ i j, 2 ≤ i → j < 2 → c i j = s * Y 1 (j+2) i)
    (cz : ∀ i j, 2 ≤ i → 2 ≤ j → i + px = 3 ∨ j + py = 3 ∨ n + 2 ≤ i ∨ n + 2 ≤ j → c i j = 0)
    {P : Prop} (hP : P → σ = τ ∧ X = Y ∧ ∀ i j, c (j+2) (i+2) = s * c (i+2) (j+2))
    (B : (Fin 4 → ℝ) → (Fin 4 → ℝ) → ℝ) (hB : ∀ α β, B α β = cellIP c α β n 0 0 +
      (∑ a ∈ range (na-1), cellIP (X (a+1)) α β n (a+1) 0 + ∑ a ∈ range (na-1), cellIP (Y (a+1)) α β n (a+1) 0))
    (h : B (cR e) (cR e) + γ * |B (cR e) cF| < κ * B cF cF) : Tri Ham (Sector σ τ ⊓ Mirror P s) e κ γ := by
  let C (a i b j : ℕ) : ℝ := if b = 0 then (if a = 0 then c (i+2) (j+2) else X a (i+2) (j+2)) else if a = 0 then s * Y b (j+2) (i+2) else 0
  have z (a i b j : ℕ) (h : na ≤ a ∨ na ≤ b ∨ n ≤ i ∨ n ≤ j ∨ a = 0 ∧ i + px = 1 ∨ b = 0 ∧ j + py = 1) : C a i b j = 0 := by
    simp only [C]; split_ifs
    --> h✝¹ : b = 0;  h✝ : a = 0  ⊢ c (i + 2) (j + 2) = 0
    · exact cz _ _ (by omega) (by omega) (by omega)
    --> h✝¹ : b = 0;  h✝ : ¬a = 0  ⊢ X a (i + 2) (j + 2) = 0
    · exact hX.zero _ _ _ (by omega)
    --> h✝¹ : ¬b = 0;  h✝ : a = 0  ⊢ s * Y b (j + 2) (i + 2) = 0
    · rw [hY.zero _ _ _ (by omega), mul_zero]
    --> h✝¹ : ¬b = 0;  h✝ : ¬a = 0  ⊢ 0 = 0
    · rfl
  have l (a b i j : ℕ) : loc2 C a b i j = if b = 0 then (if a = 0 then c i j else X a i j) else if a = 0 then s * Y b j i else 0 := by
    have zx (a i : ℕ) (h : j < 2) := hX.zero a i j (.inl h)
    --> zx : ∀ (a i : ℕ), j < 2 → X a i j = 0
    have zy (a j : ℕ) (h : i < 2) := hY.zero a j i (.inl h)
    --> zy : ∀ (a j : ℕ), i < 2 → Y a j i = 0
    have u (i : ℕ) (h : ¬ i < 2) : i - 2 + 2 = i := by omega
    by_cases hi : i < 2 <;> by_cases hj : j < 2 <;>
      simp only [loc2, C, hi, hj, if_true, if_false, Nat.succ_ne_zero, u, not_false_eq_true, zx, zy, mul_zero, ite_self]
    --> hi : i < 2;  hj : j < 2  ⊢ 0 = if b = 0 then if a = 0 then c i j else 0 else 0
    · simp [cx i j hi, zx _ _ hj]
    --> hi : i < 2;  hj : ¬j < 2
    --> ⊢ (if b = 0 then X (a + 1) (i + 2) j else 0) = if b = 0 then if a = 0 then c i j else X a i j else 0
    · rw [hX.meet a i j hi, cx i j hi]; /-> ⊢ … = if b = 0 then if a = 0 then X 1 (i + 2) j else X (a + 1) (i + 2) j else 0 -/ split_ifs <;> simp only [*]
    --> hi : ¬i < 2;  hj : j < 2
    --> ⊢ (if a = 0 then s * Y (b + 1) (j + 2) i else 0) = if b = 0 then if a = 0 then c i j else 0 else if a = 0 then s * Y b j i else 0
    · rw [hY.meet b j i hj, cy i j (by omega) hj]; /-> ⊢ … = if b = 0 then if a = 0 then s * Y 1 (j + 2) i else 0 else if a = 0 then s * Y (b + 1) (j + 2) i else 0 -/ split_ifs <;> simp only [*]
  have key (α β : Fin 4 → ℝ) (hα : α 1 = α 2) (hβ : β 1 = β 2) : allIP C n α β = B α β := by
    obtain ⟨m, hm⟩ := Nat.exists_eq_add_of_le' h1
    --> m : ℕ;  hm : na = m + 1
    have l' (a b : ℕ) : loc2 C a b = _ := funext₂ (l a b)
    --> l' : ∀ (a b : ℕ), loc2 C a b = fun a_1 b_1 => if b = 0 then if a = 0 then c a_1 b_1 else X a a_1 b_1 else if a = 0 then s * Y b b_1 a_1 else 0
    have z0 (a b : ℕ) : cellIP (fun _ _ => 0) α β n a b = 0 := by simp [cellIP, ip2, comb, M2, mo_null]
    --> z0 : ∀ (a b : ℕ), cellIP (fun x x_1 => 0) α β n a b = 0
    have tr (b : ℕ) := cellIP_transpose (c := Y b) (N := n + 2) (fun i j h => hY.zero _ _ _ (by omega)) s1 hα hβ n 0 b
    --> tr : ∀ (b : ℕ), cellIP (fun i j => s * Y b j i) α β n 0 b = cellIP (Y b) α β n b 0
    simp only [hB, allIP, hm, sum_range_succ', Nat.add_sub_cancel, l', Nat.succ_ne_zero, if_true, if_false, z0, tr, sum_const_zero, zero_add]
    --> ⊢ ∑ x ∈ range m, cellIP (fun a b => X (x + 1) a b) α β n (x + 1) 0 + (∑ x ∈ range m, cellIP (Y (x + 1)) α β n (x + 1) 0 + cellIP (fun a b => c a b) α β n 0 0) = cellIP c α β n 0 0 + (∑ x ∈ range m, cellIP (X (x + 1)) α β n (x + 1) 0 + ∑ x ∈ range m, cellIP (Y (x + 1)) α β n (x + 1) 0)
    ring
  refine tri_of_cells (C := C) hs hm hn (fun b j => ⟨fun a i h => z _ _ _ _ (by omega), ?_⟩) (fun a i => ⟨fun b j h => z _ _ _ _ (by omega), ?_⟩) (fun p => ?_) ?_
  --> b j : ℕ  ⊢ σ = 1 ∧ (fun a i => C a i b j) 0 1 = 0 ∨ σ = -1 ∧ (fun a i => C a i b j) 0 0 = 0
  · exact hσ.imp (And.imp_right fun h => z _ _ _ _ (by omega)) (And.imp_right fun h => z _ _ _ _ (by omega))
  --> a i : ℕ  ⊢ τ = 1 ∧ C a i 0 1 = 0 ∨ τ = -1 ∧ C a i 0 0 = 0
  · exact hτ.imp (And.imp_right fun h => z _ _ _ _ (by omega)) (And.imp_right fun h => z _ _ _ _ (by omega))
  --> p : P  ⊢ σ = τ ∧ ∀ (a i b j : ℕ), C b j a i = s * C a i b j
  · obtain ⟨e1, rfl, e2⟩ := hP p
    --> e1 : σ = τ;  e2 : ∀ (i j : ℕ), c (j + 2) (i + 2) = s * c (i + 2) (j + 2);  hY : Valley px n X
    --> cy : ∀ (i j : ℕ), 2 ≤ i → j < 2 → c i j = s * X 1 (j + 2) i
    --> hP : P → σ = τ ∧ X = X ∧ ∀ (i j : ℕ), c (j + 2) (i + 2) = s * c (i + 2) (j + 2)
    --> hB : ∀ (α β : Fin 4 → ℝ), B α β = cellIP c α β n 0 0 + (… + ∑ a ∈ range (na - 1), cellIP (X (a + 1)) α β n (a + 1) 0)
    --> l : ∀ (a b i j : ℕ), loc2 C a b i j = if b = 0 then if a = 0 then c i j else X a i j else if a = 0 then s * X b j i else 0
    refine ⟨e1, fun a i b j => ?_⟩
    --> a i b j : ℕ
    simp only [C]; split_ifs
    --> h✝¹ : a = 0;  h✝ : b = 0  ⊢ c (j + 2) (i + 2) = s * c (i + 2) (j + 2)
    exacts [e2 i j, by rw [← mul_assoc, s1, one_mul], rfl, (mul_zero s).symm]
  --> ⊢ allIP C n (cR e) (cR e) + γ * |allIP C n (cR e) cF| < κ * allIP C n cF cF
  · rwa [key (cR e) (cR e) rfl rfl, key (cR e) cF rfl rfl, key cF cF rfl rfl]

end YM
end

/-! ## What `Numerics.gram` and `Numerics.trial` compute -/
noncomputable section
namespace YM
open Finset
open Numerics (na band mass spr own nb modes terms xdegree ylength ystart wide start decodes xlocal ylocal ybasis xmoment ygram
  push pushed pair gram maxdegree parity halves delta)

def arm (p a : ℕ) (A : ℕ → ℝ) (i j : ℕ) : ℝ :=
  ∑ m ∈ range (modes p a), ∑ r ∈ range (terms p a m), A m * xlocal p a m r i * ylocal p a (ystart p a m + r) j

variable {p a n : ℕ}

lemma xdegree_le (hn : maxdegree + 2 ≤ n) (p a m : ℕ) : 2 ≤ xdegree p a m ∧ xdegree p a m ≤ n := by
  unfold xdegree; /-> ⊢ (2 ≤ if m < own p a then max (min (Numerics.modesize p a 1 m) maxdegree) 2 else 2) ∧ (if m < own p a then max (min (Numerics.modesize p a 1 m) maxdegree) 2 else 2) ≤ n -/ split_ifs <;> omega
lemma ylength_le (hn : maxdegree + 2 ≤ n) (p a : ℕ) : 2 ≤ ylength p a ∧ ylength p a ≤ n := by unfold ylength; /-> ⊢ 2 ≤ max (min (Numerics.ydegree p a) maxdegree) 2 ∧ max (min (Numerics.ydegree p a) maxdegree) 2 ≤ n -/ omega
lemma xlocal_zero (m r i : ℕ) (h : xdegree p a m + 2 ≤ i) : xlocal p a m r i = 0 := by
  unfold xlocal delta; /-> ⊢ (if m < own p a then if 2 ≤ i ∧ i < xdegree p a m + 2 ∧ r < terms p a m then Numerics.xraw (start p a m + r * (xdegree p a m + 4) + i) else 0 else if i = (m - own p a) % 2 then 1 else 0) = 0 -/ split_ifs <;> first | rfl | omega
lemma ylocal_zero (r j : ℕ) (h : j < 2 ∨ j + p = 3 ∨ max (ylength p a) (ylength p (a+1)) + 2 ≤ j) : ylocal p a r j = 0 := by
  unfold ylocal ybasis; /-> ⊢ (if r < nb p a then if 2 ≤ j ∧ j + p ≠ 3 ∧ j < ylength p a + 2 ∧ r < nb p a then Numerics.value (Numerics.place (Numerics.element p a 6) r 0 (j - 2)) else 0 else if 2 ≤ j ∧ j + p ≠ 3 ∧ j < ylength p (a + 1) + 2 ∧ r - nb p a < nb p (a + 1) then Numerics.value (Numerics.place (Numerics.element p (a + 1) 6) (r - nb p a) 0 (j - 2)) else 0) = 0 -/ split_ifs <;> first | rfl | omega

lemma sum_pairs (n : ℕ) (f : ℕ → ℕ → ℝ) : ∑ m ∈ range (n * 2), f (m / 2) (m % 2) = ∑ r ∈ range n, (f r 0 + f r 1) := by
  induction n with
  | zero => simp
  | succ n ih =>
    rw [Nat.succ_mul, sum_range_succ, sum_range_succ, ih, sum_range_succ _ n, add_assoc]
    congr 3 <;> omega

lemma arm_valley (hn : maxdegree + 2 ≤ n) (p : ℕ) (amp full : ℕ → ℕ → ℝ) (v : ℕ → ℕ → ℕ → ℝ)
    (hv : ∀ a r i, v a r i = ∑ m ∈ range (own p a), amp a m * xlocal p a m r (i+2))
    (hf : ∀ a m, full a m = if m < own p a then amp a m else if m < modes p a then v (a+1) ((m - own p a) / 2) ((m - own p a) % 2) else 0) :
    Valley p n (fun a => arm p a (full a)) ∧
      ∀ a i j, i < 2 → arm p a (full a) (i+2) j = ∑ r ∈ range (nb p a), v a r i * ybasis p a r j := by
  have split (a i j : ℕ) : arm p a (full a) i j = ∑ r ∈ range (nb p a), (∑ m ∈ range (own p a), amp a m * xlocal p a m r i) * ybasis p a r j +
      ∑ r ∈ range (nb p (a+1)), (v (a+1) r 0 * delta i 0 * ybasis p (a+1) r j + v (a+1) r 1 * delta i 1 * ybasis p (a+1) r j) := by
    rw [arm, modes, sum_range_add]; congr 1
    --> ⊢ ∑ x ∈ range (own p a), ∑ r ∈ range (terms p a x), full a x * xlocal p a x r i * ylocal p a (ystart p a x + r) j = …
    · simp only [sum_mul]; rw [sum_comm (s := range (nb p a))]
      --> ⊢ … = ∑ y ∈ range (own p a), ∑ x ∈ range (nb p a), amp a y * xlocal p a y x i * ybasis p a x j
      refine sum_congr rfl fun m hm => ?_
      --> m : ℕ;  hm : m ∈ range (own p a)
      --> ⊢ ∑ r ∈ range (terms p a m), full a m * xlocal p a m r i * ylocal p a (ystart p a m + r) j = ∑ x ∈ range (nb p a), amp a m * xlocal p a m x i * ybasis p a x j
      rw [mem_range] at hm
      --> hm : m < own p a
      have ht : terms p a m ≤ nb p a := by rw [terms, if_pos hm]; /-> ⊢ min (Numerics.modesize p a 0 m) (nb p a) ≤ nb p a -/ omega
      refine (sum_subset (range_mono ht) fun r _ hr => ?_).trans (sum_congr rfl fun r hr => ?_)
      --> r : ℕ;  x✝ : r ∈ range (nb p a);  hr : r ∉ range (terms p a m)
      --> ⊢ full a m * xlocal p a m r i * ylocal p a (ystart p a m + r) j = 0
      · rw [mem_range] at hr; /-> hr : ¬r < terms p a m -/ simp [xlocal, hm, hr]
      --> r : ℕ;  hr : r ∈ range (nb p a)
      --> ⊢ full a m * xlocal p a m r i * ylocal p a (ystart p a m + r) j = amp a m * xlocal p a m r i * ybasis p a r j
      · rw [hf, if_pos hm, ystart, if_pos hm, zero_add, ylocal, if_pos (mem_range.1 hr)]
    --> ⊢ ∑ x ∈ range (nb p (a + 1) * 2), ∑ r ∈ range (terms p a (own p a + x)), full a (own p a + x) * xlocal p a (own p a + x) r i * ylocal p a (ystart p a (own p a + x) + r) j = …
    · rw [← sum_pairs _ fun r k => v (a+1) r k * delta i k * ybasis p (a+1) r j]
      --> ⊢ … = ∑ m ∈ range (nb p (a + 1) * 2), v (a + 1) (m / 2) (m % 2) * delta i (m % 2) * ybasis p (a + 1) (m / 2) j
      refine sum_congr rfl fun m hm => ?_
      --> m : ℕ;  hm : m ∈ range (nb p (a + 1) * 2)
      --> ⊢ ∑ r ∈ range (terms p a (own p a + m)), full a (own p a + m) * xlocal p a (own p a + m) r i * ylocal p a (ystart p a (own p a + m) + r) j = …
      rw [mem_range] at hm
      --> hm : m < nb p (a + 1) * 2
      simp [terms, modes, hm, hf, xlocal, ystart, ylocal]
  have left (a i j : ℕ) (hi : i < 2) : arm p a (full a) (i+2) j = ∑ r ∈ range (nb p a), v a r i * ybasis p a r j := by
    simp [split, delta, ← hv]
  refine ⟨⟨fun a i j hi => ?_, fun a i j h => ?_⟩, left⟩
  --> a i j : ℕ;  hi : i < 2  ⊢ arm p a (full a) i j = arm p (a + 1) (full (a + 1)) (i + 2) j
  · rw [left _ _ _ hi, split, sum_eq_zero fun r _ => mul_eq_zero_of_left (sum_eq_zero fun m hm => by
      --> r : ℕ;  x✝ : r ∈ range (nb p a);  m : ℕ;  hm : m ∈ range (own p a)  ⊢ amp a m * xlocal p a m r i = 0
      rw [xlocal, if_pos (mem_range.1 hm), if_neg (by omega), mul_zero]) _]
    --> ⊢ 0 + ∑ r ∈ range (nb p (a + 1)), (v (a + 1) r 0 * delta i 0 * ybasis p (a + 1) r j + v (a + 1) r 1 * delta i 1 * ybasis p (a + 1) r j) = ∑ r ∈ range (nb p (a + 1)), v (a + 1) r i * ybasis p (a + 1) r j
    interval_cases i <;> simp [delta]
  --> a i j : ℕ;  h : j < 2 ∨ j + p = 3 ∨ n + 2 ≤ i ∨ n + 2 ≤ j ∨ na ≤ a  ⊢ arm p a (full a) i j = 0
  by_cases ha : na ≤ a
  --> ha : na ≤ a
  · rw [split, show nb p a = 0 from if_neg (by omega), show nb p (a+1) = 0 from if_neg (by omega)]; /-> ⊢ ∑ r ∈ range 0, (∑ m ∈ range (own p a), amp a m * xlocal p a m r i) * ybasis p a r j + ∑ r ∈ range 0, (v (a + 1) r 0 * delta i 0 * ybasis p (a + 1) r j + v (a + 1) r 1 * delta i 1 * ybasis p (a + 1) r j) = 0 -/ simp
  --> ha : ¬na ≤ a
  refine sum_eq_zero fun m _ => sum_eq_zero fun r _ => ?_
  --> m : ℕ;  x✝¹ : m ∈ range (modes p a);  r : ℕ;  x✝ : r ∈ range (terms p a m)
  --> ⊢ full a m * xlocal p a m r i * ylocal p a (ystart p a m + r) j = 0
  have := xdegree_le hn p a m; have := ylength_le hn p a; have := ylength_le hn p (a+1)
  --> this✝¹ : 2 ≤ xdegree p a m ∧ xdegree p a m ≤ n;  this✝ : 2 ≤ ylength p a ∧ ylength p a ≤ n
  --> this : 2 ≤ ylength p (a + 1) ∧ ylength p (a + 1) ≤ n
  by_cases hi : n + 2 ≤ i
  --> hi : n + 2 ≤ i
  · rw [xlocal_zero _ _ _ (by omega)]; /-> ⊢ full a m * 0 * ylocal p a (ystart p a m + r) j = 0 -/ simp
  --> hi : ¬n + 2 ≤ i
  · rw [ylocal_zero _ _ (by omega)]; /-> ⊢ full a m * xlocal p a m r i * 0 = 0 -/ simp

def Decodes : Prop := ∀ p < 2, ∀ a < na, ∀ m < modes p a, ∀ r < wide p a m, ∀ i < xdegree p a m + 4,
  decodes (start p a m + r * (xdegree p a m + 4) + i) p a m r i = 1

lemma moment_eq (t : Fin 3) (a k p b m r i : ℕ) : Numerics.moment t a k p b m r i = mo t a (Numerics.unknown k p b m r) i := by
  have h1 : opW a (Numerics.unknown k p b m r) = Numerics.second a k p b m r := rfl
  have h2 : intD a (Numerics.unknown k p b m r) (Numerics.second a k p b m r) = Numerics.derivative a k p b m r := rfl
  have h3 : opU a (Numerics.unknown k p b m r) = Numerics.plain a k p b m r := by funext i; rw [opU, h1, h2]; /-> ⊢ intU a (Numerics.unknown k p b m r) (Numerics.derivative a k p b m r) i = Numerics.plain a k p b m r i -/ rfl
  rw [mo, h1, h3]; /-> ⊢ Numerics.moment (↑t) a k p b m r i = ![Numerics.plain a k p b m r i, Numerics.second a k p b m r i, mulX a (Numerics.plain a k p b m r) i] t -/ fin_cases t <;> simp [Numerics.moment, mulX]

def modeF (p a m : ℕ) (t u : Fin 3) (i j : ℕ) : ℝ :=
  ∑ r ∈ range (terms p a m), mo t a (xlocal p a m r) i * mo u 0 (ylocal p a (ystart p a m + r)) j

lemma pair_eq (hd : Decodes) (hn : maxdegree + 2 ≤ n) (hp : p < 2) (ha : a < na) {l m : ℕ} (hl : l ≤ m) (hm : m < modes p a) (t u : Fin 3) :
    pair p a l m t u 0 = ip2 a 0 n (modeF p a l t u) (modeF p a m 2 2) - ip2 a 0 n (modeF p a l t u) (modeF p a m 1 0)
      - ip2 a 0 n (modeF p a l t u) (modeF p a m 0 1) ∧ pair p a l m t u 1 = ip2 a 0 n (modeF p a l t u) (modeF p a m 0 0) := by
  have dec (m : ℕ) (hm : m < modes p a) (r : ℕ) (hr : r < wide p a m) (i : ℕ) (hi : i < xdegree p a m + 4) :=
    (Ne.ite_eq_left_iff one_ne_zero).1 (hd p hp a ha m hm r hr i hi)
  --> dec : ∀ m < modes p a, ∀ r < wide p a m, ∀ i < xdegree p a m + 4, Numerics.index (start p a m + r * (xdegree p a m + 4) + i) 0 = p ∧ Numerics.index (start p a m + r * (xdegree p a m + 4) + i) 1 = a ∧ Numerics.index (start p a m + r * (xdegree p a m + 4) + i) 2 = m ∧ Numerics.index (start p a m + r * (xdegree p a m + 4) + i) 3 = r ∧ Numerics.index (start p a m + r * (xdegree p a m + 4) + i) 4 = i
  have rng (l m : ℕ) (hl : l ≤ m) (hm : m < modes p a) : ystart p a l + terms p a l ≤ wide p a m ∧ wide p a m ≤ nb p a + nb p (a+1) := by
    unfold ystart terms wide; unfold modes at *; split_ifs <;> omega
  have hx (m : ℕ) (hm : m < modes p a) (t : Fin 3) (r : ℕ) (hr : r < terms p a m) (i : ℕ) (hi : i < xdegree p a m + 4) :
      xmoment t (start p a m + r * (xdegree p a m + 4) + i) = mo t a (xlocal p a m r) i := by
    have := rng m m le_rfl hm
    --> this : ystart p a m + terms p a m ≤ wide p a m ∧ wide p a m ≤ nb p a + nb p (a + 1)
    simp only [xmoment, dec m hm r (by omega) i hi, if_pos hr, moment_eq]; /-> ⊢ mo t a (Numerics.unknown 0 p a m r) i = mo t a (xlocal p a m r) i -/ rfl
  have hy (u v : Fin 3) (r s : ℕ) (h : r < nb p a + nb p (a+1) ∧ s < nb p a + nb p (a+1)) :
      ygram a p u v r s = ∑ j ∈ range (n+4), mass 0 j * (mo u 0 (ylocal p a r) j * mo v 0 (ylocal p a s) j) := by
    have := ylength_le hn p a; have := ylength_le hn p (a+1)
    --> this✝ : 2 ≤ ylength p a ∧ ylength p a ≤ n;  this : 2 ≤ ylength p (a + 1) ∧ ylength p (a + 1) ≤ n
    have e (r : ℕ) : Numerics.unknown 1 p a 0 r = ylocal p a r := rfl
    simp only [ygram, if_pos h, Numerics.ymoment, moment_eq, e]
    --> ⊢ ∑ x ∈ range (max (ylength p a) (ylength p (a + 1)) + 4), mass 0 x * (mo u 0 (ylocal p a r) x * mo v 0 (ylocal p a s) x) = ∑ x ∈ range (n + 4), mass 0 x * (mo u 0 (ylocal p a r) x * mo v 0 (ylocal p a s) x)
    refine sum_subset (range_mono (by omega)) fun j _ hj => ?_
    --> j : ℕ;  x✝ : j ∈ range (n + 4);  hj : j ∉ range (max (ylength p a) (ylength p (a + 1)) + 4)
    --> ⊢ mass 0 j * (mo u 0 (ylocal p a r) j * mo v 0 (ylocal p a s) j) = 0
    rw [mo_zero (n := max (ylength p a) (ylength p (a+1))) (by omega) (fun j hj => ylocal_zero r j (by omega)) u 0 j (not_lt.1 (mem_range.not.1 hj))]; /-> ⊢ mass 0 j * (0 * mo v 0 (ylocal p a s) j) = 0 -/ simp
  have r1 := rng l m hl hm; have r2 := rng m m le_rfl hm
  --> r1 : ystart p a l + terms p a l ≤ wide p a m ∧ wide p a m ≤ nb p a + nb p (a + 1)
  --> r2 : ystart p a m + terms p a m ≤ wide p a m ∧ wide p a m ≤ nb p a + nb p (a + 1)
  have d1 := xdegree_le hn p a l; have d2 := xdegree_le hn p a m
  --> d1 : 2 ≤ xdegree p a l ∧ xdegree p a l ≤ n;  d2 : 2 ≤ xdegree p a m ∧ xdegree p a m ≤ n
  have key (t' v : Fin 3) : ip2 a 0 n (modeF p a l t u) (modeF p a m t' v) =
      ∑ r ∈ range (terms p a l), ∑ i ∈ range (min (xdegree p a l + 4) (xdegree p a m + 4)),
        mo t a (xlocal p a l r) i * (mass a i * push p a m (ystart p a l + r) i u t' v) := by
    trans ∑ r ∈ range (terms p a l), ∑ i ∈ range (n+4), mo t a (xlocal p a l r) i * (mass a i * ∑ s ∈ range (terms p a m),
      (∑ j ∈ range (n+4), mass 0 j * (mo u 0 (ylocal p a (ystart p a l + r)) j * mo v 0 (ylocal p a (ystart p a m + s)) j)) * mo t' a (xlocal p a m s) i)
    --> ⊢ … = ∑ r ∈ range (terms p a l), ∑ i ∈ range (n + 4), mo t a (xlocal p a l r) i * (mass a i * ∑ s ∈ range (terms p a m), (∑ j ∈ range (n + 4), mass 0 j * (mo u 0 (ylocal p a (ystart p a l + r)) j * mo v 0 (ylocal p a (ystart p a m + s)) j)) * mo t' a (xlocal p a m s) i)
    · simp only [ip2, modeF, sum_mul_sum]
      --> ⊢ ∑ x ∈ range (n + 4), mass a x * ∑ x_1 ∈ range (n + 4), mass 0 x_1 * ∑ i ∈ range (terms p a l), ∑ j ∈ range (terms p a m), mo t a (xlocal p a l i) x * mo u 0 (ylocal p a (ystart p a l + i)) x_1 * (mo t' a (xlocal p a m j) x * mo v 0 (ylocal p a (ystart p a m + j)) x_1) = …
      simp only [mul_sum, sum_mul, sum_comm (s := range (n+4)) (t := range (terms _ _ _))]
      iterate 4 refine sum_congr rfl fun _ _ => ?_
      --> x✝⁶ : x✝⁷ ∈ range (terms p a l);  x✝⁴ : x✝⁵ ∈ range (terms p a m);  x✝² : x✝³ ∈ range (n + 4)
      --> x✝ : x✝¹ ∈ range (n + 4)
      --> ⊢ mass a x✝³ * (mass 0 x✝¹ * (mo t a (xlocal p a l x✝⁷) x✝³ * mo u 0 (ylocal p a (ystart p a l + x✝⁷)) x✝¹ * (mo t' a (xlocal p a m x✝⁵) x✝³ * mo v 0 (ylocal p a (ystart p a m + x✝⁵)) x✝¹))) = mo t a (xlocal p a l x✝⁷) x✝³ * (mass a x✝³ * (mass 0 x✝¹ * (mo u 0 (ylocal p a (ystart p a l + x✝⁷)) x✝¹ * mo v 0 (ylocal p a (ystart p a m + x✝⁵)) x✝¹) * mo t' a (xlocal p a m x✝⁵) x✝³))
      ring
    --> ⊢ ∑ r ∈ range (terms p a l), ∑ i ∈ range (n + 4), mo t a (xlocal p a l r) i * (mass a i * ∑ s ∈ range (terms p a m), (∑ j ∈ range (n + 4), mass 0 j * (mo u 0 (ylocal p a (ystart p a l + r)) j * mo v 0 (ylocal p a (ystart p a m + s)) j)) * mo t' a (xlocal p a m s) i) = …
    refine sum_congr rfl fun r hr => (sum_subset (range_mono (by omega)) fun i _ hi => ?_).symm.trans (sum_congr rfl fun i hi => ?_) <;>
      rw [mem_range] at hr hi
    --> r : ℕ;  hr : r < terms p a l;  i : ℕ;  x✝ : i ∈ range (n + 4)
    --> hi : ¬i < min (xdegree p a l + 4) (xdegree p a m + 4)
    --> ⊢ mo t a (xlocal p a l r) i * (mass a i * ∑ s ∈ range (terms p a m), (∑ j ∈ range (n + 4), mass 0 j * (mo u 0 (ylocal p a (ystart p a l + r)) j * mo v 0 (ylocal p a (ystart p a m + s)) j)) * mo t' a (xlocal p a m s) i) = 0
    · by_cases h : xdegree p a l + 4 ≤ i
      --> h : xdegree p a l + 4 ≤ i
      · rw [mo_zero d1.1 (xlocal_zero l r) t a i h, zero_mul]
      --> h : ¬xdegree p a l + 4 ≤ i
      · have (s : ℕ) := mo_zero d2.1 (xlocal_zero m s) t' a i (by omega)
        --> this : ∀ (s : ℕ), mo t' a (xlocal p a m s) i = 0
        simp [this]
    --> r : ℕ;  hr : r < terms p a l;  i : ℕ;  hi : i < min (xdegree p a l + 4) (xdegree p a m + 4)
    --> ⊢ mo t a (xlocal p a l r) i * (mass a i * ∑ s ∈ range (terms p a m), (∑ j ∈ range (n + 4), mass 0 j * (mo u 0 (ylocal p a (ystart p a l + r)) j * mo v 0 (ylocal p a (ystart p a m + s)) j)) * mo t' a (xlocal p a m s) i) = mo t a (xlocal p a l r) i * (mass a i * push p a m (ystart p a l + r) i ↑u ↑t' ↑v)
    · congr 2
      --> ⊢ ∑ s ∈ range (terms p a m), (∑ j ∈ range (n + 4), mass 0 j * (mo u 0 (ylocal p a (ystart p a l + r)) j * mo v 0 (ylocal p a (ystart p a m + s)) j)) * mo t' a (xlocal p a m s) i = push p a m (ystart p a l + r) i ↑u ↑t' ↑v
      refine sum_congr rfl fun s hs => ?_
      --> s : ℕ;  hs : s ∈ range (terms p a m)
      --> ⊢ … = ygram a p (↑u) (↑v) (ystart p a l + r) (ystart p a m + s) * xmoment (↑t') (start p a m + s * (xdegree p a m + 4) + i)
      rw [mem_range] at hs
      --> hs : s < terms p a m
      rw [hx m hm t' s hs i (by omega), hy _ _ _ _ (by omega)]
  simp only [key, ← sum_sub_distrib, pair]
  constructor <;> refine sum_congr rfl fun r hr => sum_congr rfl fun i hi => ?_ <;> rw [mem_range] at hr hi <;>
    simp [hx l (by omega) t r hr i (by omega), pushed, dec m hm (ystart p a l + r) (by omega) i (by omega)]
  --> r : ℕ;  hr : r < terms p a l;  i : ℕ;  hi : i < min (xdegree p a l + 4) (xdegree p a m + 4)  ⊢ (long)
  ring

def qf (p a t : ℕ) (A : ℕ → ℝ) : ℝ :=
  ∑ m ∈ range (modes p a), A m * (2 * ∑ l ∈ range m, gram a p m t l * A l + gram a p m t m * A m)

lemma ip2_sum {ι : Type} (S : Finset ι) (α β : ι → ℝ) (F G : ι → ℕ → ℕ → ℝ) (a b n : ℕ) :
    ip2 a b n (fun i j => ∑ l ∈ S, α l * F l i j) (fun i j => ∑ l ∈ S, β l * G l i j) = ∑ l ∈ S, ∑ m ∈ S, α l * β m * ip2 a b n (F l) (G m) := by
  simp only [ip2, sum_mul_sum]
  --> ⊢ ∑ x ∈ range (n + 4), mass a x * ∑ x_1 ∈ range (n + 4), mass b x_1 * ∑ i ∈ S, ∑ j ∈ S, α i * F i x x_1 * (β j * G j x x_1) = ∑ l ∈ S, ∑ m ∈ S, α l * β m * ∑ i ∈ range (n + 4), mass a i * ∑ j ∈ range (n + 4), mass b j * (F l i j * G m i j)
  simp only [mul_sum, sum_comm (s := range _) (t := S)]
  --> ⊢ ∑ x ∈ S, ∑ y ∈ S, ∑ x_1 ∈ range (n + 4), ∑ i ∈ range (n + 4), mass a x_1 * (mass b i * (α x * F x x_1 i * (β y * G y x_1 i))) = ∑ x ∈ S, ∑ x_1 ∈ S, ∑ x_2 ∈ range (n + 4), ∑ i ∈ range (n + 4), α x * β x_1 * (mass a x_2 * (mass b i * (F x x_2 i * G x_1 x_2 i)))
  iterate 4 refine sum_congr rfl fun _ _ => ?_
  --> x✝⁷ : ι;  x✝⁶ : x✝⁷ ∈ S;  x✝⁵ : ι;  x✝⁴ : x✝⁵ ∈ S;  x✝² : x✝³ ∈ range (n + 4)
  --> x✝ : x✝¹ ∈ range (n + 4)
  --> ⊢ mass a x✝³ * (mass b x✝¹ * (α x✝⁷ * F x✝⁷ x✝³ x✝¹ * (β x✝⁵ * G x✝⁵ x✝³ x✝¹))) = α x✝⁷ * β x✝⁵ * (mass a x✝³ * (mass b x✝¹ * (F x✝⁷ x✝³ x✝¹ * G x✝⁵ x✝³ x✝¹)))
  ring

/-- `x` times the operator `H + spring²`, plus `y` times the identity. -/
def cH (x y : ℝ) : Fin 4 → ℝ := ![x, -x, -x, y]

lemma arm_form (hd : Decodes) (hn : maxdegree + 2 ≤ n) (hp : p < 2) (ha : a < na) (A : ℕ → ℝ) (x y x' y' : ℝ) :
    cellIP (arm p a A) (cH x y) (cH x' y') n a 0 = x * x' * qf p a 0 A + (x * y' + y * x') / 2 * qf p a 1 A + y * y' * qf p a 2 A := by
  have e1 := M2_tensor (c := arm p a A) ((range (modes p a)).sigma fun m => range (terms p a m)) (fun r => A r.1)
    (fun r => xlocal p a r.1 r.2) (fun r => ylocal p a (ystart p a r.1 + r.2)) fun i j => by rw [sum_sigma]; /-> i j : ℕ  ⊢ arm p a A i j = ∑ a_1 ∈ range (modes p a), ∑ s ∈ range (terms p a a_1), A ⟨a_1, s⟩.fst * xlocal p a ⟨a_1, s⟩.fst ⟨a_1, s⟩.snd i * ylocal p a (ystart p a ⟨a_1, s⟩.fst + ⟨a_1, s⟩.snd) j -/ rfl
  --> e1 : ∀ (t t' : Fin 3) (a_1 b i j : ℕ), M2 (arm p a A) t t' a_1 b i j = ∑ r ∈ (range (modes p a)).sigma fun m => range (terms p a m), A r.fst * (mo t a_1 (xlocal p a r.fst r.snd) i * mo t' b (ylocal p a (ystart p a r.fst + r.snd)) j)
  have e2 (α : Fin 4 → ℝ) : comb (arm p a A) α a 0 = fun i j => ∑ m ∈ range (modes p a), A m * ∑ q, α q * modeF p a m (ox q) (oy q) i j := by
    funext i j
    --> i j : ℕ
    --> ⊢ comb (arm p a A) α a 0 i j = ∑ m ∈ range (modes p a), A m * ∑ q, α q * modeF p a m (ox q) (oy q) i j
    simp only [comb, e1, sum_sigma, modeF, mul_sum]
    --> ⊢ ∑ x, ∑ x_1 ∈ range (modes p a), ∑ i_1 ∈ range (terms p a x_1), α x * (A x_1 * (mo (ox x) a (xlocal p a x_1 i_1) i * mo (oy x) 0 (ylocal p a (ystart p a x_1 + i_1)) j)) = ∑ x ∈ range (modes p a), ∑ x_1, ∑ i_1 ∈ range (terms p a x), A x * (α x_1 * (mo (ox x_1) a (xlocal p a x i_1) i * mo (oy x_1) 0 (ylocal p a (ystart p a x + i_1)) j))
    rw [sum_comm]
    --> ⊢ ∑ y ∈ range (modes p a), ∑ x, ∑ i_1 ∈ range (terms p a y), α x * (A y * (mo (ox x) a (xlocal p a y i_1) i * mo (oy x) 0 (ylocal p a (ystart p a y + i_1)) j)) = …
    iterate 3 refine sum_congr rfl fun _ _ => ?_
    --> x✝⁴ : x✝⁵ ∈ range (modes p a);  x✝³ : Fin 4;  x✝² : x✝³ ∈ univ;  x✝ : x✝¹ ∈ range (terms p a x✝⁵)
    --> ⊢ α x✝³ * (A x✝⁵ * (mo (ox x✝³) a (xlocal p a x✝⁵ x✝¹) i * mo (oy x✝³) 0 (ylocal p a (ystart p a x✝⁵ + x✝¹)) j)) = A x✝⁵ * (α x✝³ * (mo (ox x✝³) a (xlocal p a x✝⁵ x✝¹) i * mo (oy x✝³) 0 (ylocal p a (ystart p a x✝⁵ + x✝¹)) j))
    ring
  have sym (F G : ℕ → ℕ → ℝ) : ip2 a 0 n F G = ip2 a 0 n G F := by simp only [ip2, mul_comm (F _ _)]
  let P (l m : ℕ) := ∑ q, ∑ q', cH x y q * cH x' y' q' * ip2 a 0 n (modeF p a l (ox q) (oy q)) (modeF p a m (ox q') (oy q'))
  have hP (l m : ℕ) (hl : l ≤ m) (hm : m < modes p a) :
      P l m + P m l = 2 * x * x' * gram a p m 0 l + (x * y' + y * x') * gram a p m 1 l + 2 * y * y' * gram a p m 2 l := by
    have h := pair_eq hd hn hp ha hl hm
    --> h : ∀ (t u : Fin 3), pair p a l m (↑t) (↑u) 0 = ip2 a 0 n (modeF p a l t u) (modeF p a m 2 2) - ip2 a 0 n (modeF p a l t u) (modeF p a m 1 0) - ip2 a 0 n (modeF p a l t u) (modeF p a m 0 1) ∧ pair p a l m (↑t) (↑u) 1 = ip2 a 0 n (modeF p a l t u) (modeF p a m 0 0)
    have h0 := h 2 2; have h1 := h 1 0; have h2 := h 0 1; have h3 := h 0 0
    --> h0 : pair p a l m (↑2) (↑2) 0 = ip2 a 0 n (modeF p a l 2 2) (modeF p a m 2 2) - ip2 a 0 n (modeF p a l 2 2) (modeF p a m 1 0) - ip2 a 0 n (modeF p a l 2 2) (modeF p a m 0 1) ∧ pair p a l m (↑2) (↑2) 1 = ip2 a 0 n (modeF p a l 2 2) (modeF p a m 0 0)
    --> h1 : pair p a l m (↑1) (↑0) 0 = ip2 a 0 n (modeF p a l 1 0) (modeF p a m 2 2) - ip2 a 0 n (modeF p a l 1 0) (modeF p a m 1 0) - ip2 a 0 n (modeF p a l 1 0) (modeF p a m 0 1) ∧ pair p a l m (↑1) (↑0) 1 = ip2 a 0 n (modeF p a l 1 0) (modeF p a m 0 0)
    --> h2 : pair p a l m (↑0) (↑1) 0 = ip2 a 0 n (modeF p a l 0 1) (modeF p a m 2 2) - ip2 a 0 n (modeF p a l 0 1) (modeF p a m 1 0) - ip2 a 0 n (modeF p a l 0 1) (modeF p a m 0 1) ∧ pair p a l m (↑0) (↑1) 1 = ip2 a 0 n (modeF p a l 0 1) (modeF p a m 0 0)
    --> h3 : pair p a l m (↑0) (↑0) 0 = ip2 a 0 n (modeF p a l 0 0) (modeF p a m 2 2) - ip2 a 0 n (modeF p a l 0 0) (modeF p a m 1 0) - ip2 a 0 n (modeF p a l 0 0) (modeF p a m 0 1) ∧ pair p a l m (↑0) (↑0) 1 = ip2 a 0 n (modeF p a l 0 0) (modeF p a m 0 0)
    simp only [Fin.val_zero, Fin.val_one, Fin.val_two] at h0 h1 h2 h3
    --> h0 : pair p a l m 2 2 0 = … ∧ pair p a l m 2 2 1 = …
    --> h1 : pair p a l m 1 0 0 = … ∧ pair p a l m 1 0 1 = …
    --> h2 : pair p a l m 0 1 0 = … ∧ pair p a l m 0 1 1 = …
    --> h3 : pair p a l m 0 0 0 = … ∧ pair p a l m 0 0 1 = …
    rw [show P m l = ∑ q, ∑ q', cH x y q * cH x' y' q' * ip2 a 0 n (modeF p a l (ox q') (oy q')) (modeF p a m (ox q) (oy q)) from
      sum_congr rfl fun _ _ => sum_congr rfl fun _ _ => by rw [sym]]
    --> ⊢ P l m + ∑ q, ∑ q', cH x y q * cH x' y' q' * ip2 a 0 n (modeF p a l (ox q') (oy q')) (modeF p a m (ox q) (oy q)) = …
    simp [P, Fin.sum_univ_four, cH, ox, oy, gram, hl, hm, h0, h1, h2, h3]; ring
  trans ∑ l ∈ range (modes p a), ∑ m ∈ range (modes p a), A l * A m * P l m
  --> ⊢ … = ∑ l ∈ range (modes p a), ∑ m ∈ range (modes p a), A l * A m * P l m
  · rw [cellIP, e2, e2, ip2_sum]; /-> ⊢ (∑ l ∈ range (modes p a), ∑ m ∈ range (modes p a), A l * A m * ip2 a 0 n (fun i j => ∑ q, cH x y q * modeF p a l (ox q) (oy q) i j) fun i j => ∑ q, cH x' y' q * modeF p a m (ox q) (oy q) i j) = … -/ simp only [ip2_sum, P]
  --> ⊢ ∑ l ∈ range (modes p a), ∑ m ∈ range (modes p a), A l * A m * P l m = …
  unfold qf; clear_value P; clear e1 e2
  --> ⊢ … = x * x' * ∑ m ∈ range (modes p a), A m * (2 * ∑ l ∈ range m, gram a p m 0 l * A l + gram a p m 0 m * A m) + (x * y' + y * x') / 2 * ∑ m ∈ range (modes p a), A m * (2 * ∑ l ∈ range m, gram a p m 1 l * A l + gram a p m 1 m * A m) + y * y' * ∑ m ∈ range (modes p a), A m * (2 * ∑ l ∈ range m, gram a p m 2 l * A l + gram a p m 2 m * A m)
  generalize modes p a = N at hP
  --> N : ℕ;  hP : ∀ (l m : ℕ), l ≤ m → m < N → …
  --> ⊢ ∑ l ∈ range N, ∑ m ∈ range N, A l * A m * P l m = x * x' * ∑ m ∈ range N, … + (x * y' + y * x') / 2 * ∑ m ∈ range N, … + y * y' * ∑ m ∈ range N, …
  induction N with
  --> hP : ∀ (l m : ℕ), l ≤ m → m < 0 → …
  --> ⊢ ∑ l ∈ range 0, ∑ m ∈ range 0, A l * A m * P l m = x * x' * ∑ m ∈ range 0, … + (x * y' + y * x') / 2 * ∑ m ∈ range 0, … + y * y' * ∑ m ∈ range 0, …
  | zero => simp
  | succ N ih =>
    --> hP : ∀ (l m : ℕ), l ≤ m → m < N + 1 → …
    --> ⊢ ∑ l ∈ range (N + 1), ∑ m ∈ range (N + 1), A l * A m * P l m = x * x' * ∑ m ∈ range (N + 1), … + (x * y' + y * x') / 2 * ∑ m ∈ range (N + 1), … + y * y' * ∑ m ∈ range (N + 1), …
    have h1 : ∑ l ∈ range N, A l * A N * P l N + ∑ l ∈ range N, A N * A l * P N l = A N * (2 * x * x' * ∑ l ∈ range N, gram a p N 0 l * A l +
        (x * y' + y * x') * ∑ l ∈ range N, gram a p N 1 l * A l + 2 * y * y' * ∑ l ∈ range N, gram a p N 2 l * A l) := by
      simp only [mul_sum, ← sum_add_distrib]
      --> ⊢ ∑ x ∈ range N, (A x * A N * P x N + A N * A x * P N x) = ∑ i ∈ range N, A N * (2 * x * x' * (gram a p N 0 i * A i) + (x * y' + y * x') * (gram a p N 1 i * A i) + 2 * y * y' * (gram a p N 2 i * A i))
      exact sum_congr rfl fun l hl => by linear_combination A l * A N * hP l N (mem_range.1 hl).le (by omega)
    simp only [sum_range_succ, sum_add_distrib]
    linear_combination ih (fun l m hl hm => hP l m hl (by omega)) + h1 + A N * A N / 2 * hP N N le_rfl (by omega)

theorem tri_of_trial (hs : spr = spring) (hm : Mesh) (h1 : 1 ≤ na) (hd : Decodes) {c s k : ℕ} (hc : c < 3) {e κ γ : ℝ}
    (h : Numerics.trial c s k e κ γ < 0) : Tri Ham (Sector (sgnx c) (sgny c) ⊓ Mirror (c ≠ 1) (Numerics.sign s)) e κ γ := by
  delta Numerics.trial at h
  extract_lets -merge z size n coordinate amp core known along half vertex full valley edge nx shifted loc wy dy uy fxx fx f fxxyy fxyy fyy
    xf res rr rf ff both at h
  --> z size n : ℕ;  coordinate amp core known along half : ℕ → ℕ → ℕ → ℝ;  vertex : ℕ → ℕ → ℕ → ℕ → ℝ
  --> full : ℕ → ℕ → ℕ → ℝ;  valley : ℕ → ℕ → ℝ;  edge : ℕ → ℕ → ℕ → ℝ;  nx : ℕ;  shifted : ℝ
  --> loc wy dy uy fxx fx f fxxyy fxyy fyy xf res : ℕ → ℕ → ℝ;  rr rf ff : ℝ;  both : ℕ → ℝ
  --> h : rr + both 0 - shifted * both 1 + shifted ^ 2 * both 2 + γ * |rf + both 1 / 2 - shifted * both 2| - κ * (ff + both 2) < 0
  have eF (i j : ℕ) : comb loc cF 0 0 i j = opU 0 (fun i' => opU 0 (loc i') j) i := by
    simp [comb, Fin.sum_univ_four, cF, ox, oy]; /-> ⊢ M2 loc 0 0 0 0 i j = opU 0 (fun i' => opU 0 (loc i') j) i -/ rfl
  have eR (i j : ℕ) : comb loc (cR e) 0 0 i j = mulX 0 (fun j' => mulX 0 (fun i' => comb loc cF 0 0 i' j') i) j
      - opW 0 (fun i' => opU 0 (loc i') j) i - opU 0 (fun i' => opW 0 (loc i') j) i - (e + spr^2) * comb loc cF 0 0 i j := by
    have e1 (f : ℕ → ℝ) : mulX 0 f j = ∑ d ∈ range 5, band 0 j d * f (j + d - 2) := by simp [mulX, sum_range_succ]
    have e2 : M2 loc 2 2 0 0 i j = mulX 0 (fun j' => M2 loc 2 0 0 0 i j') j := by
      show mo 2 0 (fun i' => mulX 0 (opU 0 (loc i')) j) i = _
      --> ⊢ mo 2 0 (fun i' => mulX 0 (opU 0 (loc i')) j) i = mulX 0 (fun j' => M2 loc 2 0 0 0 i j') j
      simp only [e1, mo_sum]; /-> ⊢ ∑ r ∈ range 5, band 0 j r * mo 2 0 (fun i => opU 0 (loc i) (j + r - 2)) i = ∑ d ∈ range 5, band 0 j d * M2 loc 2 0 0 0 i (j + d - 2) -/ rfl
    simp only [eF]
    --> ⊢ comb loc (cR e) 0 0 i j = mulX 0 (fun j' => mulX 0 (fun i' => opU 0 (fun i' => opU 0 (loc i') j') i') i) j - … - … - (e + spr ^ 2) * opU 0 (fun i' => opU 0 (loc i') j) i
    show _ = mulX 0 (fun j' => M2 loc 2 0 0 0 i j') j - M2 loc 1 0 0 0 i j - M2 loc 0 1 0 0 i j - (e + spr^2) * M2 loc 0 0 0 0 i j
    --> ⊢ comb loc (cR e) 0 0 i j = mulX 0 (fun j' => M2 loc 2 0 0 0 i j') j - M2 loc 1 0 0 0 i j - M2 loc 0 1 0 0 i j - (e + spr ^ 2) * M2 loc 0 0 0 0 i j
    simp [comb, Fin.sum_univ_four, cR, ox, oy, e2, hs]; /-> ⊢ … + -M2 loc 1 0 0 0 i j + -M2 loc 0 1 0 0 i j + (-spring ^ 2 + -e) * M2 loc 0 0 0 0 i j = mulX 0 (fun j' => M2 loc 2 0 0 0 i j') j - M2 loc 1 0 0 0 i j - M2 loc 0 1 0 0 i j - (e + spring ^ 2) * M2 loc 0 0 0 0 i j -/ ring
  have q1 (i j : ℕ) : opW 0 (loc i) j = wy i j := rfl
  have q2 (i j : ℕ) : intD 0 (loc i) (wy i) j = dy i j := rfl
  have q3 (i j : ℕ) : opU 0 (loc i) j = uy i j := by rw [opU, funext (q1 i), funext (q2 i)]; /-> ⊢ intU 0 (loc i) (dy i) j = uy i j -/ rfl
  have q4 (j i : ℕ) : opW 0 (fun i' => uy i' j) i = fxx i j := rfl
  have q5 (j i : ℕ) : intD 0 (fun i' => uy i' j) (fun i' => fxx i' j) i = fx i j := rfl
  have q6 (j i : ℕ) : opU 0 (fun i' => uy i' j) i = f i j := by rw [opU, funext (q4 j), funext (q5 j)]; /-> ⊢ intU 0 (fun i' => uy i' j) (fun x => fx x j) i = f i j -/ rfl
  have q7 (j i : ℕ) : opW 0 (fun i' => wy i' j) i = fxxyy i j := rfl
  have q8 (j i : ℕ) : intD 0 (fun i' => wy i' j) (fun i' => fxxyy i' j) i = fxyy i j := rfl
  have q9 (j i : ℕ) : opU 0 (fun i' => wy i' j) i = fyy i j := by rw [opU, funext (q7 j), funext (q8 j)]; /-> ⊢ intU 0 (fun i' => wy i' j) (fun x => fxyy x j) i = fyy i j -/ rfl
  simp only [q3, q6] at eF
  --> eF : ∀ (i j : ℕ), comb loc cF 0 0 i j = f i j
  simp only [eF, q1, q3, q4, q9] at eR
  --> eR : ∀ (i j : ℕ), comb loc (cR e) 0 0 i j = mulX 0 (fun j' => mulX 0 (fun i' => f i' j') i) j - fxx i j - fyy i j - (e + spr ^ 2) * f i j
  have r1 : comb loc cF 0 0 = f := funext₂ eF
  have r2 : comb loc (cR e) 0 0 = res := funext₂ eR
  have c1 : cellIP loc (cR e) (cR e) nx 0 0 = rr := by rw [cellIP, r2]; /-> ⊢ ip2 0 0 nx res res = rr -/ rfl
  have c2 : cellIP loc (cR e) cF nx 0 0 = rf := by rw [cellIP, r1, r2]; /-> ⊢ ip2 0 0 nx res f = rf -/ rfl
  have c3 : cellIP loc cF cF nx 0 0 = ff := by rw [cellIP, r1]; /-> ⊢ ip2 0 0 nx f f = ff -/ rfl
  clear eF eR q1 q2 q3 q4 q5 q6 q7 q8 q9 r1 r2
  clear_value rr rf ff
  clear res xf fyy fxyy fxxyy f fx fxx uy dy wy
  have hp (h : ℕ) : parity c h < 2 := by unfold parity; /-> ⊢ (if h = 0 then if c = 0 then 0 else 1 else if c = 2 then 1 else 0) < 2 -/ split_ifs <;> omega
  have hh : parity c (halves c - 1) = parity c 1 := by interval_cases c <;> rfl
  have hl (h : ℕ) : 2 ≤ nx ∧ n ≤ nx ∧ ylength (parity c h) 1 ≤ nx := by
    have := hp h; have := (ylength_le le_rfl 0 1).1
    --> this✝ : parity c h < 2;  this : 2 ≤ ylength 0 1
    generalize parity c h = p at *; /-> p : ℕ;  this : p < 2  ⊢ 2 ≤ nx ∧ n ≤ nx ∧ ylength p 1 ≤ nx -/ interval_cases p <;> omega
  have hn : maxdegree + 2 ≤ maxdegree + nx := by have := hl 0; /-> this : 2 ≤ nx ∧ n ≤ nx ∧ ylength (parity c 0) 1 ≤ nx -/ omega
  have V (h : ℕ) := arm_valley hn (parity c h) (amp h) (full h) (vertex h) (fun _ _ _ => rfl) fun _ _ => rfl
  --> V : ∀ (h : ℕ), (Valley (parity c h) (maxdegree + nx) fun a => arm (parity c h) a (full h a)) ∧ ∀ (a i j : ℕ), i < 2 → arm (parity c h) a (full h a) (i + 2) j = ∑ r ∈ range (nb (parity c h) a), vertex h a r i * ybasis (parity c h) a r j
  have ez (h i j : ℕ) (hj : nx + 2 ≤ j) : edge h i j = 0 :=
    sum_eq_zero fun r _ => mul_eq_zero_of_right _ (if_neg (by have := hl h; /-> h i j : ℕ;  hj : nx + 2 ≤ j;  r : ℕ;  x✝ : r ∈ range (nb (parity c h) 1);  this : 2 ≤ nx ∧ n ≤ nx ∧ ylength (parity c h) 1 ≤ nx  ⊢ ¬(2 ≤ j ∧ j + parity c h ≠ 3 ∧ j < ylength (parity c h) 1 + 2 ∧ r < nb (parity c h) 1) -/ omega))
  have sz := cellIP_size (c := loc) (hl 0).1 (Nat.le_add_left nx maxdegree) fun i j hij => by
    --> i j : ℕ;  hij : nx + 2 ≤ i ∨ nx + 2 ≤ j  ⊢ loc i j = 0
    have := hl 0
    --> this : 2 ≤ nx ∧ n ≤ nx ∧ ylength (parity c 0) 1 ≤ nx
    simp only [loc]; split_ifs
    --> h✝ : i < 2  ⊢ edge 0 i j = 0
    exacts [ez _ _ _ (by omega), mul_eq_zero_of_right _ (ez _ _ _ (by omega)), by omega, rfl]
  --> sz : ∀ (α β : Fin 4 → ℝ) (a b : ℕ), cellIP loc α β (maxdegree + nx) a b = cellIP loc α β nx a b
  have F (h : ℕ) (x y x' y' : ℝ) : ∑ a ∈ range (na-1), cellIP (arm (parity c h) (a+1) (full h (a+1))) (cH x y) (cH x' y') (maxdegree + nx) (a+1) 0 =
      x * x' * valley h 0 + (x * y' + y * x') / 2 * valley h 1 + y * y' * valley h 2 := by
    rw [sum_congr rfl fun a ha => arm_form hd hn (hp h) (by rw [mem_range] at ha; omega) _ x y x' y']
    --> ⊢ ∑ a ∈ range (na - 1), (x * x' * qf (parity c h) (a + 1) 0 (full h (a + 1)) + (x * y' + y * x') / 2 * qf (parity c h) (a + 1) 1 (full h (a + 1)) + y * y' * qf (parity c h) (a + 1) 2 (full h (a + 1))) = …
    simp only [sum_add_distrib, ← mul_sum]; /-> ⊢ x * x' * ∑ i ∈ range (na - 1), qf (parity c h) (i + 1) 0 (full h (i + 1)) + (x * y' + y * x') / 2 * ∑ i ∈ range (na - 1), qf (parity c h) (i + 1) 1 (full h (i + 1)) + y * y' * ∑ i ∈ range (na - 1), qf (parity c h) (i + 1) 2 (full h (i + 1)) = … -/ rfl
  refine tri_of_parts (c := loc) hs hm h1 (by omega) (by unfold Numerics.sign; split_ifs <;> simp) ?_ ?_ (V 0).1 (V (halves c - 1)).1
    (fun i j hi => (if_pos hi).trans ((V 0).2 1 i j hi).symm)
    (fun i j hi hj => ((if_neg (by omega)).trans (if_pos hj)).trans (congrArg _ ((V _).2 1 j i hj).symm))
    (fun i j hi hj h => ((if_neg (by omega)).trans (if_neg (by omega))).trans (if_neg (by omega))) (fun p => ?_) _ (fun _ _ => rfl) ?_
  --> ⊢ sgnx c = 1 ∧ parity c (halves c - 1) = 0 ∨ sgnx c = -1 ∧ parity c (halves c - 1) = 1
  · rw [hh]; /-> ⊢ sgnx c = 1 ∧ parity c 1 = 0 ∨ sgnx c = -1 ∧ parity c 1 = 1 -/ by_cases h : c = 2 <;> simp [sgnx, parity, h]
  --> ⊢ sgny c = 1 ∧ parity c 0 = 0 ∨ sgny c = -1 ∧ parity c 0 = 1
  · by_cases h : c = 0 <;> simp [sgny, parity, h]
  --> p : c ≠ 1
  --> ⊢ sgnx c = sgny c ∧ ((fun a => arm (parity c 0) a (full 0 a)) = fun a => arm (parity c (halves c - 1)) a (full (halves c - 1) a)) ∧ ∀ (i j : ℕ), loc (j + 2) (i + 2) = Numerics.sign s * loc (i + 2) (j + 2)
  · have e0 : halves c - 1 = 0 := by simp [halves, p]
    rw [e0] at hh
    --> hh : parity c 0 = parity c 1
    refine ⟨by rcases (by omega : c = 0 ∨ c = 2) with h | h <;> simp [sgnx, sgny, h], by rw [e0], fun i j => ?_⟩
    --> i j : ℕ
    simp only [loc, e0, hh, if_neg (show ¬ i + 2 < 2 by omega), if_neg (show ¬ j + 2 < 2 by omega), mul_ite, mul_zero]
    --> ⊢ (if j + 2 < n + 2 ∧ i + 2 < n + 2 ∧ j + 2 + parity c 1 ≠ 3 ∧ i + 2 + parity c 1 ≠ 3 then half 0 (j + 2 - 2) (i + 2 - 2) + Numerics.sign s * half 0 (i + 2 - 2) (j + 2 - 2) else 0) = if i + 2 < n + 2 ∧ j + 2 < n + 2 ∧ i + 2 + parity c 1 ≠ 3 ∧ j + 2 + parity c 1 ≠ 3 then Numerics.sign s * (half 0 (i + 2 - 2) (j + 2 - 2) + Numerics.sign s * half 0 (j + 2 - 2) (i + 2 - 2)) else 0
    exact if_congr (by omega) (by unfold Numerics.sign; split_ifs <;> ring) rfl
  simp only [sz, c1, c2, c3]
  rw [show cR e = cH 1 (-shifted) by simp only [shifted, hs]; rfl, show cF = cH 0 1 by simp [cF, cH]]
  simp only [F]
  rw [sub_neg] at h
  --> h : … < κ * (ff + both 2)  ⊢ (long)
  simp only [both] at h
  --> h : rr + (valley 0 0 + valley (halves c - 1) 0) - shifted * (valley 0 1 + valley (halves c - 1) 1) + shifted ^ 2 * (valley 0 2 + valley (halves c - 1) 2) + γ * |rf + (valley 0 1 + valley (halves c - 1) 1) / 2 - shifted * (valley 0 2 + valley (halves c - 1) 2)| < κ * (ff + (valley 0 2 + valley (halves c - 1) 2))
  --> ⊢ (long)
  convert h using 2
  --> ⊢ rr + (1 * 1 * valley 0 0 + (1 * -shifted + -shifted * 1) / 2 * valley 0 1 + -shifted * -shifted * valley 0 2 + (1 * 1 * valley (halves c - 1) 0 + (1 * -shifted + -shifted * 1) / 2 * valley (halves c - 1) 1 + -shifted * -shifted * valley (halves c - 1) 2)) = rr + (valley 0 0 + valley (halves c - 1) 0) - shifted * (valley 0 1 + valley (halves c - 1) 1) + shifted ^ 2 * (valley 0 2 + valley (halves c - 1) 2)
  · ring
  --> ⊢ γ * |rf + (1 * 0 * valley 0 0 + (1 * 1 + -shifted * 0) / 2 * valley 0 1 + -shifted * 1 * valley 0 2 + (1 * 0 * valley (halves c - 1) 0 + (1 * 1 + -shifted * 0) / 2 * valley (halves c - 1) 1 + -shifted * 1 * valley (halves c - 1) 2))| = γ * |rf + (valley 0 1 + valley (halves c - 1) 1) / 2 - shifted * (valley 0 2 + valley (halves c - 1) 2)|
  · congr 2; /-> ⊢ rf + (1 * 0 * valley 0 0 + (1 * 1 + -shifted * 0) / 2 * valley 0 1 + -shifted * 1 * valley 0 2 + (1 * 0 * valley (halves c - 1) 0 + (1 * 1 + -shifted * 0) / 2 * valley (halves c - 1) 1 + -shifted * 1 * valley (halves c - 1) 2)) = rf + (valley 0 1 + valley (halves c - 1) 1) / 2 - shifted * (valley 0 2 + valley (halves c - 1) 2) -/ ring
  --> ⊢ ff + (0 * 0 * valley 0 0 + (0 * 1 + 1 * 0) / 2 * valley 0 1 + 1 * 1 * valley 0 2 + (0 * 0 * valley (halves c - 1) 0 + (0 * 1 + 1 * 0) / 2 * valley (halves c - 1) 1 + 1 * 1 * valley (halves c - 1) 2)) = ff + (valley 0 2 + valley (halves c - 1) 2)
  · ring

end YM
end

/-! ## The two bounds -/
noncomputable section
namespace YM
open Finset
open scoped RealInnerProductSpace
open Numerics (spr temp most least lev below above rung members)

lemma Chain.swap {a b : ℝ} {N : ℕ} {t : ℕ → ℝ} (h : Chain Ham (Sector a b) N t) : Chain Ham (Sector b a) N t := by
  obtain ⟨U, h1, h2, h3, -⟩ := exists_swap
  --> U : D →ₗ[ℝ] D;  h1 : ∀ (f g : D), ⟪U f, U g⟫ = ⟪f, g⟫;  h2 : ∀ (f : D), Ham (U f) = U (Ham f)
  --> h3 : ∀ (a b : ℝ), ∀ f ∈ Sector a b, U f ∈ Sector b a
  intro k hk
  --> k : ℕ;  hk : k < N
  --> ⊢ t k < t (k + 1) ∧ ∃ f ∈ Sector b a, ⟪Ham f - t k • f, Ham f - t (k + 1) • f⟫ < 0
  obtain ⟨hlt, f, hf, h⟩ := h k hk
  --> hlt : t k < t (k + 1);  f : D;  hf : f ∈ Sector a b;  h : ⟪Ham f - t k • f, Ham f - t (k + 1) • f⟫ < 0
  exact ⟨hlt, U f, h3 _ _ f hf, by rwa [h2, ← U.map_smul, ← U.map_smul, ← U.map_sub, ← U.map_sub, h1]⟩

lemma class_bounds (hF : Facts) (hs : spr = spring) (s0 : 0 ≤ spring) (hT : 0 < temp) (c : ℕ) (hc : c < 3) (S : Submodule ℝ D)
    (hS : S = Sector (sgnx c) (sgny c) ∨ c = 1 ∧ S = Sector (sgny c) (sgnx c)) : Upper Ham S temp (most c) ∧ Lower Ham S temp (least c) := by
  have sharp := sharp_count hF (hs ▸ s0) hc
  --> sharp : BoxCount spr c lev ↑(Numerics.count c)
  obtain ⟨⟨-, hΛ, -⟩, -, -, -, -, -, -, -, -, ⟨h2, hm⟩, ⟨m0, hmem⟩, hd, hord, hfit, -, -, htr, -⟩ := hF
  --> hΛ : 1 ≤ lev;  h2 : 2 ≤ Numerics.na
  --> hm : Numerics.knot 0 = 0 ∧ ∀ a < Numerics.na, Numerics.knot a < Numerics.knot (a + 1)
  --> m0 : members 1 1 = 0;  hmem : ∀ c < 3, members c 0 + members c 1 = Numerics.count c
  --> hd : ∀ p < 2, ∀ a < Numerics.na, ∀ m < Numerics.modes p a, ∀ r < Numerics.wide p a m, ∀ i < Numerics.xdegree p a m + 4, Numerics.decodes (Numerics.start p a m + r * (Numerics.xdegree p a m + 4) + i) p a m r i = 1
  --> hord : ∀ c < 3, ∀ s < 2, ∀ k < members c s, below c s k < below c s (k + 1) ∧ above c s k < above c s (k + 1) ∧ 0 < Numerics.room c s k
  --> hfit : ∀ j < 120, 0 < Numerics.shell (rung (j + 1)) 0 ∧ 3 * rung (j + 1) ≤ 2 * Numerics.shell (rung (j + 1)) 14 ∧ ∀ i < 14, Numerics.fits (rung (j + 1)) (Numerics.shell (rung (j + 1)) i) (Numerics.shell (rung (j + 1)) (i + 1)) = 1
  --> htr : ∀ c < 3, ∀ s < 2, ∀ k < members c s, Numerics.trial c s (Numerics.number c s k) (Numerics.guess c (Numerics.number c s k)) (Numerics.room c s k) (Numerics.skew c s k) < 0
  rw [hs] at sharp
  --> sharp : BoxCount spring c lev ↑(Numerics.count c)
  have c1 := sharp.cnt (by linarith) s0
  --> c1 : Cnt Ham (Sector (sgnx c) (sgny c)) lev ↑(Numerics.count c)
  have c2 (x : ℝ) (hx : 2 ≤ x) := (crude_count s0 c hx).cnt (by linarith) s0
  --> c2 : ∀ (x : ℝ), 2 ≤ x → Cnt Ham (Sector (sgnx c) (sgny c)) x (x ^ 3)
  have key (t : ℕ → ℕ → ℝ) (h : ∀ s < 2, Chain Ham (Sector (sgnx c) (sgny c) ⊓ Mirror (c ≠ 1) (Numerics.sign s)) (members c s) (t s)) :
      Located Ham S (Fin.append (fun (k : Fin (members c 0)) x => t 0 k < x ∧ x < t 0 (k+1) ∧ x < t 0 (members c 0))
        fun (k : Fin (members c 1)) x => t 1 k < x ∧ x < t 1 (k+1) ∧ x < t 1 (members c 1)) := by
    by_cases p : c = 1
    --> p : c = 1
    · have h0 : Chain Ham (Sector (sgnx c) (sgny c)) (members c 0) (t 0) := fun k hk =>
        (h 0 (by omega) k hk).imp_right fun ⟨f, hf, h⟩ => ⟨f, hf.1, h⟩
      have h1 : Chain Ham S (members c 0) (t 0) := by rcases hS with rfl | ⟨-, rfl⟩; /-> ⊢ Chain Ham (Sector (sgnx c) (sgny c)) (members c 0) (t 0) -/ exacts [h0, h0.swap]
      have h2 : Chain Ham ⊥ (members c 1) (t 1) := fun k hk => by rw [p, m0] at hk; /-> k : ℕ;  hk : k < 0  ⊢ t 1 k < t 1 (k + 1) ∧ ∃ f ∈ ⊥, ⟪Ham f - t 1 k • f, Ham f - t 1 (k + 1) • f⟫ < 0 -/ omega
      exact (h1.located Ham_symm).union (h2.located Ham_symm) Ham_symm le_rfl bot_le (by simp) (by simp)
    --> p : ¬c = 1
    · rw [hS.resolve_right fun h => p h.1]
      --> ⊢ Located Ham (Sector (sgnx c) (sgny c)) …
      exact Located.mirror (P := c ≠ 1) p (by rcases (by omega : c = 0 ∨ c = 2) with h | h <;> simp [sgnx, sgny, h])
        ((h 0 (by omega)).located Ham_symm) ((h 1 (by omega)).located Ham_symm)
  have tri (s : ℕ) (h : s < 2) (k : ℕ) (hk : k < members c s) := tri_of_trial hs hm (by omega) hd hc (htr c hc s h k hk)
  --> tri : ∀ s < 2, ∀ k < members c s, Tri Ham (Sector (sgnx c) (sgny c) ⊓ Mirror (c ≠ 1) (Numerics.sign s)) (Numerics.guess c (Numerics.number c s k)) (Numerics.room c s k) (Numerics.skew c s k)
  have lo := key (below c) fun s h k hk => ⟨(hord c hc s h k hk).1, (tri s h k hk).between (min_le_left _ _) (le_max_left _ _)⟩
  --> lo : Located Ham S (Fin.append (fun k x => below c 0 ↑k < x ∧ x < below c 0 (↑k + 1) ∧ x < below c 0 (members c 0)) fun k x => below c 1 ↑k < x ∧ x < below c 1 (↑k + 1) ∧ x < below c 1 (members c 1))
  have hi := key (above c) fun s h k hk => ⟨(hord c hc s h k hk).2.1, (tri s h k hk).between (min_le_right _ _) (le_max_right _ _)⟩
  --> hi : Located Ham S (Fin.append (fun k x => above c 0 ↑k < x ∧ x < above c 0 (↑k + 1) ∧ x < above c 0 (members c 0)) fun k x => above c 1 ↑k < x ∧ x < above c 1 (↑k + 1) ∧ x < above c 1 (members c 1))
  have top (s : ℕ) : below c s (members c s) = lev := if_neg (lt_irrefl _)
  have mono : Monotone rung := fun i j h => by unfold rung; /-> i j : ℕ;  h : i ≤ j  ⊢ lev + ↑i * temp / 4 ≤ lev + ↑j * temp / 4 -/ gcongr
  rw [show lev = rung 0 by simp [rung]] at top c1 hΛ
  --> hΛ : 1 ≤ rung 0;  c1 : Cnt Ham (Sector (sgnx c) (sgny c)) (rung 0) ↑(Numerics.count c)
  --> top : ∀ (s : ℕ), below c s (members c s) = rung 0
  have c3 (j : ℕ) (hj : j < 120) : Cnt Ham _ (rung (j+1)) (Numerics.roughcount j) :=
    BoxCount.cnt (c := c) (hs ▸ rough_count (hs ▸ s0) c (hfit j hj)) (by linarith [mono (Nat.zero_le (j+1))]) s0
  --> c3 : ∀ j < 120, Cnt Ham (Sector (sgnx c) (sgny c)) (rung (j + 1)) (Numerics.roughcount j)
  have tr {Λ N : ℝ} (h : Cnt Ham (Sector (sgnx c) (sgny c)) Λ N) : Cnt Ham S Λ N := by rcases hS with rfl | ⟨-, rfl⟩; /-> key : ∀ (t : ℕ → ℕ → ℝ), … → Located Ham (Sector (sgnx c) (sgny c)) …;  lo : Located Ham (Sector (sgnx c) (sgny c)) …;  hi : Located Ham (Sector (sgnx c) (sgny c)) …  ⊢ Cnt Ham (Sector (sgnx c) (sgny c)) Λ N -/ exacts [h, h.swap]
  rw [← hmem c hc] at c1
  --> c1 : Cnt Ham (Sector (sgnx c) (sgny c)) (rung 0) ↑(members c 0 + members c 1)
  have U := lo.upper (Fin.append (fun k => below c 0 k) fun k => below c 1 k)
    (fun k x => by induction k using Fin.addCases <;> simp +contextual [top]) hΛ mono hT (tr c1) (fun j hj => tr (c3 j hj)) fun x hx => tr (c2 x hx)
  --> U : Upper Ham S temp (∑ k, Real.exp (-Fin.append (fun k => below c 0 ↑k) (fun k => below c 1 ↑k) k / temp) + (∑ j ∈ range 120, (Numerics.roughcount j - ↑(members c 0 + members c 1)) * (Real.exp (-rung j / temp) - Real.exp (-rung (j + 1) / temp)) + 4 * (rung 120 + 6 * temp + 1) ^ 3 * Real.exp (-rung 120 / temp)))
  have L := hi.lower (Fin.append (fun k => above c 0 (k+1)) fun k => above c 1 (k+1))
    (fun k x => by induction k using Fin.addCases <;> simp +contextual) hT
  --> L : Lower Ham S temp (∑ k, Real.exp (-Fin.append (fun k => above c 0 (↑k + 1)) (fun k => above c 1 (↑k + 1)) k / temp))
  simp only [Fin.sum_univ_add, Fin.append_left, Fin.append_right, hmem c hc] at U L
  --> U : Upper Ham S temp (∑ x, Real.exp (-below c 0 ↑x / temp) + ∑ x, Real.exp (-below c 1 ↑x / temp) + (∑ x ∈ range 120, (Numerics.roughcount x - ↑(Numerics.count c)) * (Real.exp (-rung x / temp) - Real.exp (-rung (x + 1) / temp)) + …))
  --> L : Lower Ham S temp (∑ x, Real.exp (-above c 0 (↑x + 1) / temp) + ∑ x, Real.exp (-above c 1 (↑x + 1) / temp))
  rw [most, least, sum_range, sum_range, sum_range, sum_range]
  --> ⊢ Upper Ham S temp (∑ i, Real.exp (-below c 0 ↑i / temp) + ∑ i, Real.exp (-below c 1 ↑i / temp) + Numerics.beyond c) ∧ Lower Ham S temp (∑ i, Real.exp (-above c 0 (↑i + 1) / temp) + ∑ i, Real.exp (-above c 1 (↑i + 1) / temp))
  exact ⟨U, L⟩

theorem bounds (hF : Facts) (hs : spr = spring) (s0 : 0 ≤ spring) (ht : temp = temperature) (hT : 0 < temp) {l u : ℝ}
    (hl : most 0 + 2 * most 1 + most 2 ≤ Real.exp (-l / temp)) (hu : Real.exp (-u / temp) < least 0 + 2 * least 1 + least 2) :
    Claim l ∧ ¬Claim u := by
  let a : Fin 4 → ℝ := ![1, 1, -1, -1]
  let b : Fin 4 → ℝ := ![1, -1, 1, -1]
  let c : Fin 4 → ℕ := ![0, 1, 1, 2]
  have bd (s : Fin 4) := class_bounds hF hs s0 hT (c s) (by fin_cases s <;> simp [c]) (Sector (a s) (b s))
    (by fin_cases s <;> simp [a, b, c, sgnx, sgny])
  --> bd : ∀ (s : Fin 4), Upper Ham (Sector (a s) (b s)) temp (most (c s)) ∧ Lower Ham (Sector (a s) (b s)) temp (least (c s))
  have orth (s t : Fin 4) (h : s ≠ t) (f : D) (hf : f ∈ Sector (a s) (b s)) (g : D) (hg : g ∈ Sector (a t) (b t)) : ⟪f, g⟫ = 0 :=
    Sector_orth hf hg (by clear hf hg; /-> s t : Fin 4;  h : s ≠ t;  f g : D  ⊢ a s * a t = -1 ∨ b s * b t = -1 -/ fin_cases s <;> fin_cases t <;> simp [a, b] at h ⊢)
  constructor
  --> ⊢ Claim l
  · intro m ψ ⟨h1, h2⟩
    --> m : ℕ;  ψ : Fin m → (Fin 2 → ℝ) → ℝ
    --> h1 : ∀ (k : Fin m), ContDiff ℝ (↑⊤) (ψ k) ∧ HasCompactSupport (ψ k)
    --> h2 : ∀ (k l : Fin m), ∫ (x : Fin 2 → ℝ), ψ k x * ψ l x = if k = l then 1 else 0
    --> ⊢ ∑ k, Real.exp (-energy (ψ k) / temperature) ≤ Real.exp (-l / temperature)
    have := peierls orth (fun s f hf => Sector_Ham hf) (fun f => by
      --> f : D  ⊢ ∃ g, (∀ (s : Fin 4), g s ∈ Sector (a s) (b s)) ∧ f = ∑ s, g s
      choose g hg e using fun s => exists_part (a := a s) (b := b s) f (by fin_cases s <;> simp [a]) (by fin_cases s <;> simp [b])
      --> g : Fin 4 → D;  hg : ∀ (s : Fin 4), g s ∈ Sector (a s) (b s)
      --> e : ∀ (s : Fin 4) (x y : ℝ), (ev x y) (g s) = ((ev x y) f + a s * (ev (-x) y) f + b s * (ev x (-y)) f + a s * b s * (ev (-x) (-y)) f) / 4
      exact ⟨g, hg, ev_ext fun x y => by simp [Fin.sum_univ_four, e, a, b]; /-> x y : ℝ  ⊢ (ev x y) f = ((ev x y) f + (ev (-x) y) f + (ev x (-y)) f + (ev (-x) (-y)) f) / 4 + ((ev x y) f + (ev (-x) y) f + -(ev x (-y)) f + -(ev (-x) (-y)) f) / 4 + ((ev x y) f + -(ev (-x) y) f + (ev x (-y)) f + -(ev (-x) (-y)) f) / 4 + ((ev x y) f + -(ev (-x) y) f + -(ev x (-y)) f + (ev (-x) (-y)) f) / 4 -/ ring⟩)
      (fun s => (bd s).1) (fun k => D.mk (ψ k) (h1 k).1 (h1 k).2) (orthonormal_iff_ite.2 h2)
    --> this : ∑ k, Real.exp (-⟪Ham (D.mk (ψ k) ⋯ ⋯), D.mk (ψ k) ⋯ ⋯⟫ / temp) ≤ ∑ s, most (c s)
    simp only [← energy_eq] at this
    --> this : ∑ x, Real.exp (-energy (D.mk (ψ x) ⋯ ⋯).fn / temp) ≤ ∑ s, most (c s)
    rw [← ht]
    --> ⊢ ∑ k, Real.exp (-energy (ψ k) / temp) ≤ Real.exp (-l / temp)
    exact this.trans (le_trans (le_of_eq (by simp [Fin.sum_univ_four, c]; ring)) hl)
  --> ⊢ ¬Claim u
  · intro h
    --> h : Claim u  ⊢ False
    obtain ⟨m, ψ, h1, h2⟩ := ritz orth fun s => (bd s).2
    --> m : ℕ;  ψ : Fin m → D;  h1 : Orthonormal ℝ ψ
    --> h2 : ∑ s, least (c s) ≤ ∑ k, Real.exp (-⟪Ham (ψ k), ψ k⟫ / temp)
    have := h m (fun k => (ψ k).fn) ⟨fun k => ⟨(ψ k).sm, (ψ k).cs⟩, orthonormal_iff_ite.1 h1⟩
    --> this : ∑ k, Real.exp (-energy (ψ k).fn / temperature) ≤ Real.exp (-u / temperature)
    simp only [energy_eq, ← ht] at this
    --> this : ∑ x, Real.exp (-⟪Ham (ψ x), ψ x⟫ / temp) ≤ Real.exp (-u / temp)
    simp [Fin.sum_univ_four, c] at h2
    --> h2 : least 0 + least 1 + least 1 + least 2 ≤ ∑ k, Real.exp (-⟪Ham (ψ k), ψ k⟫ / temp)
    linarith

end YM
end

theorem main : Facts → Claim (0.4039597925703863369055875071290651781865072003906392158006730827395853940843125875987) ∧ ¬Claim (0.4039597925703863369055875071290651781865072003906392158006730827395853940843125968739) := fun hF => by
  obtain ⟨-, -, -, -, -, -, -, -, -, -, -, -, -, -, hl, hu, -⟩ := id hF
  exact YM.bounds hF (by norm_num [Numerics.spr, spring]) (by norm_num [spring]) (by norm_num [Numerics.temp, temperature])
    (by norm_num [Numerics.temp]) hl hu
```
